# Ferromagnetism in Tasaki's Hubbard chain: bounds proved in Lean

## Problem

I want a rigorous lower bound on 1/U, where U is the least repulsion that makes Tasaki's Hubbard chain fully ferromagnetic. It is one of the few models in which ferromagnetism is known to arise from hopping and a finite on-site repulsion alone, with no flat band. A ring of 2n sites holds n electrons. For each spin, let aⱼ = cⱼ − ν (cⱼ₋₁ + cⱼ₊₁) on the even sites and bⱼ = cⱼ + ν (cⱼ₋₁ + cⱼ₊₁) on the odd ones. The Hamiltonian is H = Σ b†ⱼ bⱼ − s Σ a†ⱼ aⱼ + U Σ nⱼ↑ nⱼ↓, where the first two sums also run over both spins and the last runs over all sites. Here ν = 0.7 and s = 0.2. Filling the lower band with electrons of one spin gives the energy −s (1 + 2ν²) n. I want a proof that this is the ground-state energy of every large enough ring whenever 1/U is positive and at most the bound. The known value of the largest such bound, from my own numerical calculations, is about 0.70.

## Result

The exact value is between 0.70027799 and 0.70039830. The bounds differ by 0.017% of the upper one. The known value quoted above is only approximate.

## The claim in Lean 4

```lean
import Mathlib

open scoped Matrix

/-- The amplitude of each orbital on the two sites next to its own. -/
noncomputable def mixing : ℝ := 0.7

/-- The strength of the hopping that gives the lower band its width. -/
noncomputable def dispersion : ℝ := 0.2

/-- Operators on electrons at the sites `Λ`. A basis state is the set of occupied pairs
(site, spin). -/
abbrev Operator (Λ : Type) := Matrix (Finset (Λ × Fin 2)) (Finset (Λ × Fin 2)) ℝ

/-- Removes an electron of spin `σ` from site `x`, with a sign for each electron before it. -/
noncomputable def annihilate {Λ : Type} [LinearOrder Λ] (x : Λ) (σ : Fin 2) : Operator Λ :=
  .of fun s t =>
    if (x, σ) ∉ s ∧ t = insert (x, σ) s then
      (-1) ^ (s.filter fun m => toLex m < toLex (x, σ)).card
    else 0

/-- The number of electrons of spin `σ` at site `x`. -/
noncomputable def number {Λ : Type} [Fintype Λ] [LinearOrder Λ] (x : Λ) (σ : Fin 2) : Operator Λ :=
  (annihilate x σ)ᵀ * annihilate x σ

/-- The operator `a† a`, summed over both spins, where `a` removes an electron from an orbital with
amplitude 1 on site `x` and `ν` on its two neighbours. Addition in `Fin L` wraps round. -/
noncomputable def orbital {L : ℕ} [NeZero L] (ν : ℝ) (x : Fin L) : Operator (Fin L) :=
  ∑ σ,
    let a := annihilate x σ + ν • (annihilate (x - 1) σ + annihilate (x + 1) σ)
    aᵀ * a

/-- The Hamiltonian of a ring of an even number `L` of sites, with the repulsion `U`. -/
noncomputable def hamiltonian (L : ℕ) [NeZero L] (U : ℝ) : Operator (Fin L) :=
  ∑ x, ((if Even x.val then -dispersion • orbital (-mixing) x else orbital mixing x) +
    U • (number x 0 * number x 1))

/-- The energy of `n` electrons of one spin that fill the lower band. -/
noncomputable def polarisedEnergy (n : ℕ) : ℝ :=
  -dispersion * (1 + 2 * mixing ^ 2) * n

/-- `ψ` is a normalised state of `N` electrons, given by its amplitude on each basis state. The
Hamiltonian is real, so real amplitudes are enough. -/
def IsState {Λ : Type} [Fintype Λ] (N : ℕ) (ψ : Finset (Λ × Fin 2) → ℝ) : Prop :=
  (∀ s, s.card ≠ N → ψ s = 0) ∧ ∑ s, ψ s ^ 2 = 1

/-- The mean of the operator `A` in the state `ψ`. -/
noncomputable def mean {B : Type} [Fintype B] (A : Matrix B B ℝ) (ψ : B → ℝ) : ℝ :=
  ψ ⬝ᵥ A *ᵥ ψ

/-- For every repulsion whose inverse is at most `bound`, on every large enough ring, no state lies
below the fully polarised one. -/
def Claim (bound : ℝ) : Prop :=
  ∀ U : ℝ, 0 < U → 1 / U ≤ bound → ∀ᶠ n : ℕ in Filter.atTop, ∀ [NeZero n], ∀ ψ, IsState n ψ →
    polarisedEnergy n ≤ mean (hamiltonian (2 * n) U) ψ
```

## Numerical facts

These assertions were checked in ball arithmetic. The proof assumes them, as the proposition `Facts` about exact real numbers, with their definitions in the namespace `Numerics`. A body of `...` stands for an array in the certificate.

```python
bits = 128

# mixing = top / bottom. The two bounds are on 1/U.
top = real(7)
bottom = real(10)
width = real(0.2)
lower = real(0.70027799)
upper = real(0.70039830)

# ---- Operators on three sites. A site's state is 2 n_up + n_down. l is the parity of the first site. ----

def same(i: Nat, j: Nat) -> Real:
    return real(1) if i == j else 0

def onSite(k: Nat, j: Nat, g: Nat, s: Nat, t: Nat) -> Real:
    return (-1 if s == 1 or s == 2 else 1) * same(s, t) if j < k else (
        (real(1) if t == s + 2 else 0) if g == 0 else 1 if s == 0 and t == 1 else -1 if s == 2 and t == 3 else 0) if j == k else same(s, t)

@table(3, 2, 64, 64)
def electron(k: Nat, g: Nat, S: Nat, T: Nat) -> Real:
    return onSite(k, 0, g, S // 4 // 4, T // 4 // 4) * onSite(k, 1, g, S // 4 % 4, T // 4 % 4) * onSite(k, 2, g, S % 4, T % 4)

# The orbital b or a, times bottom, so that it is exact.
@table(2, 2, 64, 64)
def band(l: Nat, g: Nat, S: Nat, T: Nat) -> Real:
    return bottom * electron(1, g, S, T) + (top if l == 0 else -top) * (electron(0, g, S, T) + electron(2, g, S, T))

@table(3, 3, 64, 64)
def jump(j: Nat, k: Nat, S: Nat, T: Nat) -> Real:
    return sum(electron(j, g, W, S) * electron(k, g, W, T) for g in range(2) for W in range(64))

@table(2, 64, 64)
def refill(k: Nat, S: Nat, T: Nat) -> Real:
    return sum(band(1, g, W, S) * electron(k, g, W, T) for g in range(2) for W in range(64)) - (-top if k == 0 else bottom) * same(S, T)

# Multiples of the hopping, the double occupancy and a count of defects. All vanish on polarised states.
@table(2, 3, 64, 64)
def term(l: Nat, k: Nat, S: Nat, T: Nat) -> Real:
    return (sum(jump(1, 1, S, W) * jump(1, 1, W, T) for W in range(64)) - jump(1, 1, S, T) if k == 1 else
            sum(refill(1, W, S) * refill(1, W, T) for W in range(64)) + sum(refill(0, W, S) * refill(0, W, T) for W in range(64)) if k == 2 and l == 1 else
            sum(band(l, g, W, S) * band(l, g, W, T) for g in range(2) for W in range(64)) - (0 if l == 0 else bottom ** 2 + 2 * top ** 2) * same(S, T))

def energy(x: Real, l: Nat, S: Nat, T: Nat) -> Real:
    return (1 if l == 0 else -width) / bottom ** 2 * term(l, 0, S, T) + 1 / x / 2 * term(l, 1, S, T)

def filling(s: Nat) -> Nat:
    return s % 2 + s // 2

# ---- Blocks of fixed charge and Sz. Space (l, k) is a memory (l < 2) or a bond (l >= 2), and k sites. ----

def dim(l: Nat) -> Nat: ...
def labels() -> Nat: ...
def siteLabel(s: Nat) -> Nat: ...
def label(l: Nat, k: Nat, i: Nat) -> Nat: ...
def place(l: Nat, k: Nat, i: Nat) -> Nat: ...
def order(l: Nat, k: Nat, i: Nat) -> Nat: ...
def start(l: Nat, k: Nat, b: Nat) -> Nat: ...

def members(l: Nat, k: Nat, b: Nat) -> Nat:
    return start(l, k, b + 1) - start(l, k, b) if b < labels() else 0

def member(l: Nat, k: Nat, b: Nat, p: Nat) -> Nat:
    return order(l, k, start(l, k, b) + p)

assert all(all(0 < label(l, k, i) and place(l, k, i) < members(l, k, label(l, k, i)) and member(l, k, label(l, k, i), place(l, k, i)) == i
               and (k == 0 or label(l, k, i) == label(l, k - 1, i // 4) + siteLabel(i % 4)) for i in range(4 ** k * dim(l)))
           and all(member(l, k, b, p) < 4 ** k * dim(l) and label(l, k, member(l, k, b, p)) == b and place(l, k, member(l, k, b, p)) == p
                   for b in range(labels()) for p in range(members(l, k, b))) for l in range(4) for k in range(4))

assert all(term(l, k, S, T) == term(l, k, T, S) and jump(0, 0, S, T) == filling(S // 16) * same(S, T) and (term(l, k, S, T) == 0 or
           siteLabel(S // 16) + siteLabel(S // 4 % 4) + siteLabel(S % 4) == siteLabel(T // 16) + siteLabel(T // 4 % 4) + siteLabel(T % 4))
           for l in range(2) for k in range(3) for S in range(64) for T in range(64))

# ---- The upper bound: a matrix product state, made exactly left-canonical by Gram-Schmidt. ----

def pieces() -> Nat: ...
def widest(k: Nat) -> Nat: ...
def piece(l: Nat, b: Nat) -> Nat: ...
def shape(l: Nat, c: Nat, k: Nat) -> Nat: ...
def drift(l: Nat) -> Nat: ...
def bondCharge(l: Nat, m: Nat) -> Nat: ...
def tensorData(i: Nat) -> Real: ...
def potentialData(l: Nat, m: Nat, p: Nat) -> Real: ...

def raw(l: Nat, c: Nat, k: Nat, p: Nat) -> Real:
    return tensorData(shape(l, c, 2) + k * shape(l, c, 1) + p)

@table(widest(0), 2, pieces(), widest(0))
def gram(k: Nat, l: Nat, c: Nat, r: Nat) -> Real:
    return (sum(raw(l, c, k, p) * raw(l, c, r, p) for p in range(shape(l, c, 1)))
            - sum(gram(t, l, c, k) / gram(t, l, c, t) * gram(t, l, c, r) for t in range(k))) if k <= r and r < shape(l, c, 0) else 0

@table(widest(0), 2, pieces(), widest(1))
def ortho(k: Nat, l: Nat, c: Nat, p: Nat) -> Real:
    return (raw(l, c, k, p) - sum(gram(t, l, c, k) / gram(t, l, c, t) * ortho(t, l, c, p) for t in range(k))) if k < shape(l, c, 0) and p < shape(l, c, 1) else 0

def unit(k: Nat, l: Nat, c: Nat, p: Nat) -> Real:
    return ortho(k, l, c, p) / sqrt(gram(k, l, c, k))

bond = max(dim(2), dim(3))

@table(2, 4 * bond, widest(0))
def tableOne(l: Nat, i: Nat, p: Nat) -> Real:
    return unit(p, l, piece(l, label(l + 2, 1, i) - drift(l)), place(l + 2, 1, i)) if p < members(1 - l + 2, 0, label(l + 2, 1, i) - drift(l)) else 0

def siteOne(l: Nat, i: Nat, a: Nat) -> Real:
    return tableOne(l, i, place(1 - l + 2, 0, a)) if label(l + 2, 1, i) == label(1 - l + 2, 0, a) + drift(l) else 0

def sumTwo(l: Nat, i: Nat, a: Nat) -> Real:
    b = label(l + 2, 1, i // 4) - drift(l)
    return sum(siteOne(l, i // 4, member(1 - l + 2, 0, b, p)) * siteOne(1 - l, 4 * member(1 - l + 2, 0, b, p) + i % 4, a) for p in range(members(1 - l + 2, 0, b)))

@table(2, 16 * bond, widest(0))
def tableTwo(l: Nat, i: Nat, p: Nat) -> Real:
    b = label(l + 2, 2, i) - (drift(l) + drift(1 - l))
    return sumTwo(l, i, member(l + 2, 0, b, p)) if p < members(l + 2, 0, b) else 0

def siteTwo(l: Nat, i: Nat, a: Nat) -> Real:
    return tableTwo(l, i, place(l + 2, 0, a)) if label(l + 2, 2, i) == label(l + 2, 0, a) + (drift(l) + drift(1 - l)) else 0

def sumThree(l: Nat, i: Nat, a: Nat) -> Real:
    b = label(l + 2, 2, i // 4) - (drift(l) + drift(1 - l))
    return sum(siteTwo(l, i // 4, member(l + 2, 0, b, p)) * siteOne(l, 4 * member(l + 2, 0, b, p) + i % 4, a) for p in range(members(l + 2, 0, b)))

@table(2, 64 * bond, widest(0))
def tableThree(l: Nat, i: Nat, p: Nat) -> Real:
    b = label(l + 2, 3, i) - (drift(l) + drift(1 - l) + drift(l))
    return sumThree(l, i, member(1 - l + 2, 0, b, p)) if p < members(1 - l + 2, 0, b) else 0

def siteThree(l: Nat, i: Nat, a: Nat) -> Real:
    return tableThree(l, i, place(1 - l + 2, 0, a)) if label(l + 2, 3, i) == label(1 - l + 2, 0, a) + (drift(l) + drift(1 - l) + drift(l)) else 0

@table(2, 64, 64)
def trialTerm(l: Nat, S: Nat, T: Nat) -> Real:
    return energy(upper, l, S, T)

def sumEnergy(l: Nat, i: Nat, a: Nat) -> Real:
    return sum(trialTerm(l, i % 64, T) * siteThree(l, 64 * (i // 64) + T, a) for T in range(64))

@table(2, 64 * bond, widest(0))
def tableEnergy(l: Nat, i: Nat, p: Nat) -> Real:
    b = label(l + 2, 3, i) - (drift(l) + drift(1 - l) + drift(l))
    return sumEnergy(l, i, member(1 - l + 2, 0, b, p)) if p < members(1 - l + 2, 0, b) else 0

def withEnergy(l: Nat, i: Nat, a: Nat) -> Real:
    return tableEnergy(l, i, place(1 - l + 2, 0, a)) if label(l + 2, 3, i) == label(1 - l + 2, 0, a) + (drift(l) + drift(1 - l) + drift(l)) else 0

def potential(l: Nat, i: Nat, j: Nat) -> Real:
    return potentialData(l, max(i, j), place(l + 2, 0, min(i, j))) if label(l + 2, 0, i) == label(l + 2, 0, j) else 0

def sumPotential(l: Nat, i: Nat, a: Nat) -> Real:
    b = label(l + 2, 0, i // 4)
    return sum(potential(l, i // 4, member(l + 2, 0, b, p)) * siteOne(l, 4 * member(l + 2, 0, b, p) + i % 4, a) for p in range(members(l + 2, 0, b)))

# The same numbers as above, in the order in which the next sum reads them.
@table(2, 2, bond, widest(4))
def across(l: Nat, n: Nat, a: Nat, p: Nat) -> Real:
    i = member(l + 2, 3, label(1 - l + 2, 0, a) + (drift(l) + drift(1 - l) + drift(l)), p)
    return siteThree(l, i, a) if n == 0 else withEnergy(l, i, a)

def descent(l: Nat, a: Nat, c: Nat) -> Real:
    b = label(1 - l + 2, 0, a) + drift(l)
    d = label(1 - l + 2, 0, a) + (drift(l) + drift(1 - l) + drift(l))
    return (potential(1 - l, a, c) - (0.000000000000001 if a == c else 0)
            - sum(siteOne(l, member(l + 2, 1, b, p), a) * sumPotential(l, member(l + 2, 1, b, p), c) for p in range(members(l + 2, 1, b)))
            - sum(across(l, 0, a, p) * across(l, 1, c, p) for p in range(members(l + 2, 3, d))))

assert 0 < dim(2) and all(
    members(l + 2, 1, label(1 - l + 2, 0, a) + drift(l)) == shape(l, piece(l, label(1 - l + 2, 0, a)), 1)
    and place(1 - l + 2, 0, a) < shape(l, piece(l, label(1 - l + 2, 0, a)), 0)
    and all(0 < gram(k, l, piece(l, label(1 - l + 2, 0, a)), k) for k in range(shape(l, piece(l, label(1 - l + 2, 0, a)), 0)))
    and all(label(l + 2, 1, i) != label(1 - l + 2, 0, a) + drift(l) or bondCharge(l, i // 4) + l == filling(i % 4) + bondCharge(1 - l, a) for i in range(4 * dim(l + 2)))
    for l in range(2) for a in range(dim(1 - l + 2)))

assert all(psd(members(1 - l + 2, 0, b), lambda p, q: descent(l, member(1 - l + 2, 0, b, p), member(1 - l + 2, 0, b, q))) for l in range(2) for b in range(labels()))

# ---- The lower bound: a channel that carries a memory along the chain, and an operator X on the memory and two sites. ----
# The polarised states need exact numbers u + v root, given as their parts p = 0, 1. They use the first few states of the memory.

def limbs() -> Nat: ...
def spins() -> Nat: ...
def emissions(l: Nat) -> Nat: ...
def emitted(l: Nat, e: Nat) -> Nat: ...
def few() -> Nat: ...
def family() -> Nat: ...
def pivot(l: Nat, k: Nat, i: Nat) -> Nat: ...
def mu() -> Real: ...
def offset() -> Real: ...
def share(l: Nat) -> Real: ...
def memoryCharge(l: Nat, m: Nat) -> Real: ...
def scaleData(n: Nat) -> Real: ...
def metricData(l: Nat, p: Nat, m: Nat, n: Nat) -> Real: ...
def headData(l: Nat, g: Nat, i: Nat, n: Nat) -> Real: ...
def tailData(l: Nat, f: Nat, g: Nat, w: Nat, n: Nat) -> Real: ...

square = bottom ** 2 + 4 * top ** 2
root = sqrt(square)
scale = sum(scaleData(n) for n in range(limbs()))
memory = max(dim(0), dim(1))
most = max(emissions(0), emissions(1))

@table(2, 2, memory)
def metricPart(l: Nat, p: Nat, m: Nat) -> Real:
    return sum(metricData(l, p, m, n) for n in range(limbs()))

@table(2, memory)
def metric(l: Nat, m: Nat) -> Real:
    return metricPart(l, 0, m) + root * metricPart(l, 1, m)

# The Kraus operators and X are stored in SU(2)-reduced form, apart from rows and columns that must be exact.
# The proof doesn't depend on how they are unpacked.
def krausData(i: Nat) -> Real: ...
def inFactor(l: Nat, i: Nat, t: Nat) -> Real: ...
def inIndex(l: Nat, i: Nat, t: Nat, k: Nat) -> Nat: ...
def outFactor(l: Nat, e: Nat, a: Nat, t: Nat) -> Real: ...
def outIndex(l: Nat, e: Nat, a: Nat, t: Nat) -> Nat: ...
def columnSlot(l: Nat, p: Nat, e: Nat, i: Nat) -> Nat: ...
def rowSlot(l: Nat, e: Nat, a: Nat) -> Nat: ...
def valueData(i: Nat) -> Real: ...
def valueFactor(l: Nat, i: Nat, t: Nat, v: Nat) -> Real: ...
def valueIndex(l: Nat, i: Nat, t: Nat, v: Nat) -> Nat: ...
def valueSlot(l: Nat, i: Nat) -> Nat: ...
def exactData(i: Nat, n: Nat) -> Real: ...

# If grid is 1, X is a multiple of 2^-31 and the plain columns of the Kraus operators are multiples of 2^-35.
# Their products are then computed exactly with natural numbers, which is much faster.
def grid() -> Nat: ...
def plain(l: Nat, i: Nat) -> Nat: ...

def below(n: Nat, c: Nat, x: Real) -> Nat:
    return c if n == 0 else below(n // 2, c + n if c + n <= x else c, x)

def nearest(x: Real) -> Nat:
    return below(137438953472, 0, x + 0.5)

nudge = 1 + 1 / real(34359738368) ** 2

def snap(wanted: Nat, steps: Nat, x: Real) -> Real:
    return (real(below(2305843009213693952, 0, x * nudge * steps * 131072 + 2305843009213693952 + 0.5)) - 2305843009213693952) / steps / 131072 if wanted == 0 else (
        real(nearest(x * nudge * steps + 137438953472)) - 137438953472) / steps

def stored(i: Nat) -> Real:
    return sum(exactData(i, n) for n in range(limbs()))

def target(l: Nat, e: Nat, k: Nat, i: Nat) -> Nat:
    return label(l, k, i) + emitted(l, e) - labels()

def unpackKraus(l: Nat, p: Nat, e: Nat, i: Nat, a: Nat) -> Real:
    return (stored(columnSlot(l, p, e, i) + place(1 - l, 0, a)) if 0 < columnSlot(l, p, e, i) else 0 if p == 1 else
            stored(rowSlot(l, e, a) + place(l, 1, i)) if 0 < rowSlot(l, e, a) else
            scale * snap(grid(), 34359738368, sum(inFactor(l, i, t) * outFactor(l, e, a, t) * krausData(inIndex(l, i, t, 0) + inIndex(l, i, t, 1) * outIndex(l, e, a, t)) for t in range(spins()))))

@table(2, 2, most, 4 * memory, widest(2))
def krausParts(l: Nat, p: Nat, e: Nat, i: Nat, k: Nat) -> Real:
    b = target(l, e, 1, i)
    return unpackKraus(l, p, e, i, member(1 - l, 0, b, k)) if k < members(1 - l, 0, b) and i < 4 * dim(l) else 0

@table(2, most, 4 * memory, widest(2))
def kraus(l: Nat, e: Nat, i: Nat, k: Nat) -> Real:
    return (krausParts(l, 0, e, i, k) + root * krausParts(l, 1, e, i, k)) / scale

def krausPart(l: Nat, p: Nat, e: Nat, a: Nat, i: Nat) -> Real:
    return krausParts(l, p, e, i, place(1 - l, 0, a)) if label(1 - l, 0, a) == target(l, e, 1, i) else 0

def krausEntry(l: Nat, e: Nat, a: Nat, i: Nat) -> Real:
    return kraus(l, e, i, place(1 - l, 0, a)) if label(1 - l, 0, a) == target(l, e, 1, i) else 0

def triangle(i: Nat, j: Nat) -> Nat:
    return max(i, j) * (max(i, j) - 1) // 2 + min(i, j) - 1

def unpackValue(l: Nat, i: Nat, j: Nat) -> Real:
    return (stored(valueSlot(l, i) + place(l, 2, j)) if 0 < valueSlot(l, i) else stored(valueSlot(l, j) + place(l, 2, i)) if 0 < valueSlot(l, j) else
            snap(grid(), 2147483648, sum(sum(valueFactor(l, j, t, w) * valueData(valueIndex(l, i, t, 2) + triangle(valueIndex(l, i, t, v), valueIndex(l, j, t, w))) if 0 < valueIndex(l, j, t, w) else 0
                    for w in range(2)) * valueFactor(l, i, t, v) if 0 < valueIndex(l, i, t, v) else 0 for t in range(spins()) for v in range(2))))

def bareValue(l: Nat, i: Nat, j: Nat) -> Real:
    return unpackValue(l, max(i, j), min(i, j)) if label(l, 2, i) == label(l, 2, j) else 0

def tilt(l: Nat, m: Nat) -> Real:
    return metric(l, m) * (mu() * memoryCharge(l, m) + offset())

def fullValue(l: Nat, i: Nat, j: Nat) -> Real:
    return bareValue(l, i, j) - (tilt(l, i // 16) if i == j else 0)

# This leaves out the irrational part.
def mainValue(l: Nat, i: Nat, j: Nat) -> Real:
    return bareValue(l, i, j) - ((0 if i // 16 < few() else tilt(l, i // 16)) if i == j else 0)

@table(2, 16 * memory, widest(3))
def valueTable(l: Nat, i: Nat, p: Nat) -> Real:
    return mainValue(l, i, member(l, 2, label(l, 2, i), p)) if p < members(l, 2, label(l, 2, i)) else 0

# The polarised states of the memory and one site, and of the memory and three sites.
@table(2, family(), 4 * memory)
def head(l: Nat, g: Nat, i: Nat) -> Real:
    return sum(headData(l, g, i, n) for n in range(limbs())) if i < 4 * few() else 0

@table(2, family(), family(), 16)
def rest(l: Nat, f: Nat, g: Nat, w: Nat) -> Real:
    return sum(tailData(l, f, g, w, n) for n in range(limbs()))

@table(2, family(), 64 * memory)
def ferro(l: Nat, f: Nat, i: Nat) -> Real:
    return sum(head(l, g, i // 16) * rest(l, f, g, i % 16) for g in range(family()))

@table(2, 2, family(), most, memory)
def sent(l: Nat, p: Nat, g: Nat, e: Nat, a: Nat) -> Real:
    return sum(krausPart(l, p, e, a, i) * head(l, g, i) for i in range(4 * few()))

@table(2, 2, family(), most, 16 * few())
def onward(l: Nat, p: Nat, f: Nat, e: Nat, j: Nat) -> Real:
    return sum(sent(l, p, g, e, j // 16) * rest(l, f, g, j % 16) for g in range(family()))

def times(p: Nat, a: Real, b: Real, c: Real, d: Real) -> Real:
    return a * c + square * b * d if p == 0 else a * d + b * c

@table(2, 2, 2, family(), most, few())
def weighted(l: Nat, p: Nat, n: Nat, g: Nat, e: Nat, a: Nat) -> Real:
    return memoryCharge(1 - l, a) ** n * times(p, metricPart(1 - l, 0, a), metricPart(1 - l, 1, a), sent(l, 0, g, e, a), sent(l, 1, g, e, a))

def balance(m: Nat, S: Nat, T: Nat) -> Real:
    return bottom * memoryCharge(0, m) * same(S, T) + (bottom * jump(0, 0, S, T) - top * jump(1, 0, S, T))

@table(few(), 64, 64)
def imbalance(m: Nat, S: Nat, T: Nat) -> Real:
    return sum(balance(m, W, S) * balance(m, W, T) for W in range(64))

def chargeCount(m: Nat) -> Nat: ...

assert 0 < scale and share(0) + share(1) == 1 and all(memoryCharge(0, m) == real(chargeCount(m)) - 100 for m in range(dim(0))) and all(
    0 < dim(l) and few() <= dim(l) and all(0 < metric(l, m) for m in range(dim(l))) and psd(16, lambda i, j: -fullValue(l, i, j)) for l in range(2))

# Every local term vanishes on the polarised states, and so does X, both before and after the channel.
assert all(all(sum(term(l, k, S, T) * ferro(l, f, 64 * m + T) for T in range(64)) == 0 for k in range(3) for m in range(few()) for S in range(64))
           and all(sum(imbalance(m, S, T) * ferro(0, f, 64 * m + T) for T in range(64)) == 0 for m in range(few()) for S in range(64))
           and all(sum(bareValue(l, i, j) * ferro(l, f, 4 * j + t) for j in range(16 * few())) == 0 for t in range(4) for i in range(16 * dim(l)))
           and all(sum(abs(onward(l, p, f, e, j)) for j in range(16 * few())) == 0
                   or all(sum(bareValue(1 - l, i, j) * onward(l, p, f, e, j) for j in range(16 * few())) == 0 for i in range(16 * dim(1 - l)))
                   for p in range(2) for e in range(emissions(l)))
           for l in range(2) for f in range(family()))

# On the polarised states, the channel keeps the trace and the charge exactly.
assert all(all(a < few() or sent(l, p, g, e, a) == 0 for e in range(emissions(l)) for a in range(dim(1 - l)))
           and all(sum(times(p, krausPart(l, 0, e, a, i), krausPart(l, 1, e, a, i), weighted(l, 0, n, g, e, a), weighted(l, 1, n, g, e, a)) for e in range(emissions(l)) for a in range(few()))
                   == scale ** 2 * metricPart(l, p, i // 4) * (memoryCharge(l, i // 4) + filling(i % 4) - share(l)) ** n * head(l, g, i) for n in range(2) for i in range(4 * dim(l)))
           for l in range(2) for g in range(family()) for p in range(2))

def kernel(l: Nat, k: Nat, f: Nat, i: Nat) -> Real:
    return head(l, f, i) if k == 1 else ferro(l, f, i)

# Each pivot belongs to one polarised state. Positivity is only needed for vectors that vanish at the pivots.
assert all(pivot(l, k, i) == 0 or pivot(l, k, i) - 1 < family() and kernel(l, k, pivot(l, k, i) - 1, i) != 0
           and all(j == i or pivot(l, k, j) == 0 or kernel(l, k, pivot(l, k, i) - 1, j) == 0 for j in range(4 ** k * dim(l)))
           for l in range(2) for k in range(4) for i in range(4 ** k * dim(l)))

def margin(l: Nat, k: Nat, i: Nat, j: Nat) -> Real:
    return (-0.000000000000000001 if pivot(l, k, i) == 0 else 1) if i == j else 0

# The weight that the Kraus operators lose, which the proof sends to the first state of the memory.
def loss(l: Nat, i: Nat, j: Nat) -> Real:
    return (metric(l, i // 4) if i == j else 0) - sum(
        kraus(l, e, i, k) * (krausEntry(l, e, member(1 - l, 0, target(l, e, 1, i), k), j) * metric(1 - l, member(1 - l, 0, target(l, e, 1, i), k)))
        for e in range(emissions(l)) for k in range(members(1 - l, 0, target(l, e, 1, i)))) + margin(l, 1, i, j)

assert all(psd(members(l, 1, b), lambda p, q: (2 if q < p else real(1)) * loss(l, member(l, 1, b, q), member(l, 1, b, p)) if q <= p else 0)
           for l in range(2) for b in range(labels()))

# X K. The entries that are needed are kept in chunks of eight. Column c is j and the emission e at step l.
def product(l: Nat, e: Nat, j: Nat, i: Nat) -> Real:
    b = target(l, e, 1, j // 16)
    return sum(kraus(l, e, j // 16, k) * valueTable(1 - l, i, place(1 - l, 2, 16 * member(1 - l, 0, b, k) + j % 16)) for k in range(members(1 - l, 0, b)))

def column(c: Nat, p: Nat) -> Real:
    b = target(c % 2, c // 2 % most, 3, c // 2 // most)
    return product(c % 2, c // 2 % most, c // 2 // most, member(1 - c % 2, 2, b, p)) if p < members(1 - c % 2, 2, b) else 0

columns = 128 * most * memory

# Columns that aren't plain are kept as real numbers, and plain ones as natural numbers, under the number columns + c.
def needed(c: Nat) -> Nat:
    j = c // 2 // most
    b = target(c % 2, c // 2 % most, 3, j)
    return (sum(members(1 - c % 2, 0, b - siteLabel(w % 4) - siteLabel(w // 4)) for w in range(j % 4 * 4 + j // 4 % 4 + 1)) + 7) // 8

def isPlain(c: Nat) -> Nat:
    return plain(c % 2, c // 2 // most // 16)

@table(2 * columns)
def chunks(c: Nat) -> Nat:
    return (needed(c) if isPlain(c) == 0 else 0) if c < columns else needed(c - columns) if c < 2 * columns and 0 < grid() and 0 < isPlain(c - columns) else 0

@table(2 * columns + 1)
def first(c: Nat) -> Nat:
    return 0 if c == 0 else first(c - 1) + chunks(c - 1)

def search(n: Nat, c: Nat, r: Nat) -> Nat:
    return c if n == 0 else search(n // 2, c + n if first(min(c + n, 2 * columns)) <= r else c, r)

@table(first(2 * columns))
def owner(r: Nat) -> Nat:
    return search(16777216, 0, r)

assert all(owner(first(c) + k) == c for c in range(2 * columns) for k in range(chunks(c)))

@table(first(columns), 8)
def kept(r: Nat, p: Nat) -> Real:
    return column(owner(r), 8 * (r - first(owner(r))) + p)

def krausAt(l: Nat, e: Nat, i: Nat) -> Nat:
    return (2 * (most * i + e) + l) * widest(2)

@table(8 * most * memory * widest(2))
def wholeKraus(t: Nat) -> Nat:
    c = t // widest(2)
    return min(68719476736, nearest((kraus(c % 2, c // 2 % most, c // 2 // most, t % widest(2)) + 1) * 34359738368) if 0 < grid() else 0)

def valueAt(l: Nat, i: Nat) -> Nat:
    return (2 * i + l) * widest(3)

@table(32 * memory * widest(3) * grid())
def wholeValue(t: Nat) -> Nat:
    x = valueTable(t // widest(3) % 2, t // widest(3) // 2, t % widest(3))
    return 137438953472 if x == 0 else nearest((x + 64) * 2147483648)

def corner(l: Nat, b: Nat, w: Nat) -> Nat:
    return place(l, 2, 16 * member(l, 0, b, 0) + w)

assert all(all(plain(l, i) == 0 or all(kraus(l, e, i, k) == wholeKraus(krausAt(l, e, i) + k) / 34359738368 - 1
                                       for e in range(emissions(l)) for k in range(members(1 - l, 0, target(l, e, 1, i)))) for i in range(4 * dim(l)))
           and (grid() == 0 or all(valueTable(l, i, p) == wholeValue(valueAt(l, i) + p) / 2147483648 - 64 for i in range(16 * dim(l)) for p in range(widest(3))))
           and all(place(l, 2, 16 * member(l, 0, b, k) + w) == corner(l, b, w) + k and corner(l, b, w) + k < widest(3)
                   for b in range(labels()) for k in range(members(l, 0, b)) for w in range(16)) for l in range(2))

# Entry p of column c is a sum of products. This gives their number, and where the two factors start.
def operand(k: Nat, c: Nat, p: Nat) -> Nat:
    b = target(c % 2, c // 2 % most, 1, c // 2 // most // 16)
    d = target(c % 2, c // 2 % most, 3, c // 2 // most)
    return ((members(1 - c % 2, 0, b) if p < members(1 - c % 2, 2, d) else 0) if k == 0 else krausAt(c % 2, c // 2 % most, c // 2 // most // 16) if k == 1
            else valueAt(1 - c % 2, member(1 - c % 2, 2, d, p)) + corner(1 - c % 2, b, c // 2 // most % 16))

def part(k: Nat, t: Nat) -> Nat:
    return operand(k, owner(t // 8) - columns, t - 8 * first(owner(t // 8)))

entries = 8 * first(2 * columns) * grid()

@table(entries)
def highSum(t: Nat) -> Nat:
    a = part(1, t)
    b = part(2, t)
    return sum(wholeKraus(a + k) // 262144 * wholeValue(b + k) for k in range(part(0, t)))

@table(entries)
def lowSum(t: Nat) -> Nat:
    a = part(1, t)
    b = part(2, t)
    return highSum(t) % 131072 * 262144 + sum(wholeKraus(a + k) % 262144 * wholeValue(b + k) for k in range(part(0, t)))

@table(entries)
def leading(t: Nat) -> Nat:
    n = part(0, t)
    a = part(1, t)
    b = part(2, t)
    x = highSum(t) // 131072 + lowSum(t) // 34359738368 + (n + 2) * 137438953472 - sum(4 * wholeKraus(a + k) + wholeValue(b + k) for k in range(n))
    return x if x <= 549755813887 else 0

assert all(c < columns or 0 < leading(8 * (first(c) + k) + p) for c in range(2 * columns) for k in range(chunks(c)) for p in range(8))

tiny = 1 / real(34359738368)
small = 16 * tiny

def decoded(t: Nat) -> Real:
    return (leading(t) + lowSum(t) % 34359738368 * tiny) * small - 128

# The two words of (K - 2^35) (2^35 u + v - 2^73) + 3 * 2^108, in base 2^53.
def highWord(K: Nat, u: Nat, v: Nat) -> Nat:
    return (K // 262144 * u + (K % 262144 * u + (34359738368 - v)) // 262144 + K // 262144 * v // 34359738368
            + (549755813887 - u) * 131072 + (68719476736 - K) * 1048576)

def lowWord(K: Nat, u: Nat, v: Nat) -> Nat:
    return (K % 262144 * u + (34359738368 - v)) % 262144 * 34359738368 + K // 262144 * v % 34359738368 * 262144 + K % 262144 * v

lowUnit = tiny / 262144
highUnit = tiny / 8192

# The sum of n products of a Kraus entry and a decoded entry.
def wholeDot(a: Nat, t: Nat, n: Nat) -> Real:
    return (real(sum(highWord(wholeKraus(a + k), leading(t + k), lowSum(t + k) % 34359738368) for k in range(n))) - n * 108086391056891904
            + sum(lowWord(wholeKraus(a + k), leading(t + k), lowSum(t + k) % 34359738368) for k in range(n)) * lowUnit) * highUnit

def pulled(l: Nat, e: Nat, i: Nat, j: Nat) -> Real:
    b = target(l, e, 1, i // 16)
    c = 2 * (most * j + e) + l
    n = members(1 - l, 0, b)
    q = corner(1 - l, b, i % 16)
    def entry(p: Nat) -> Real:
        return decoded(8 * first(columns + c) + p) if p // 8 < chunks(columns + c) else kept(first(c) + p // 8, p % 8) if p // 8 < chunks(c) else column(c, p)
    return (wholeDot(krausAt(l, e, i // 16), 8 * first(columns + c) + q, n) if 0 < plain(l, i // 16) and q + n <= 8 * chunks(columns + c) else
            sum(kraus(l, e, i // 16, k) * entry(place(1 - l, 2, 16 * member(1 - l, 0, b, k) + i % 16)) for k in range(members(1 - l, 0, b))))

def leftOut(l: Nat, e: Nat, i: Nat, j: Nat) -> Real:
    return sum(krausEntry(l, e, a, i // 16) * (krausEntry(l, e, a, j // 16) * tilt(1 - l, a)) if label(1 - l, 0, a) == target(l, e, 1, i // 16) else 0
               for a in range(few())) if i % 16 == j % 16 else 0

@table(2, 64, 64)
def window(l: Nat, S: Nat, T: Nat) -> Real:
    return energy(lower, l, S, T) - mu() * (jump(0, 0, S, T) - share(l) * same(S, T))

# h + X (x) 1 - Lambda*(X)
def surplus(l: Nat, i: Nat, j: Nat) -> Real:
    return ((metric(l, i // 64) * window(l, i % 64, j % 64) if i // 64 == j // 64 else 0) + (fullValue(l, i // 4, j // 4) if i % 4 == j % 4 else 0)
            - sum(pulled(l, e, i, j) - leftOut(l, e, i, j) for e in range(emissions(l))) + margin(l, 3, i, j))

# Everything is symmetric under swapping the two spins, so only one block of each mirror pair is checked.
def flipped(l: Nat, m: Nat) -> Nat: ...
def flipSign(l: Nat, m: Nat) -> Real: ...
def flippedEmission(l: Nat, e: Nat) -> Nat: ...
def emissionSign(l: Nat, e: Nat) -> Real: ...
def flippedLabel(b: Nat) -> Nat: ...

def flipSite(s: Nat) -> Nat:
    return s % 2 * 2 + s % 4 // 2

def signSite(s: Nat) -> Real:
    return -1 if s % 4 == 3 else 1

def flipOne(l: Nat, i: Nat) -> Nat:
    return 4 * flipped(l, i // 4) + flipSite(i)

def signOne(l: Nat, i: Nat) -> Real:
    return flipSign(l, i // 4) * signSite(i)

@table(2, 16 * memory)
def flipTwo(l: Nat, i: Nat) -> Nat:
    return 4 * flipOne(l, i // 4) + flipSite(i)

@table(2, 16 * memory)
def signTwo(l: Nat, i: Nat) -> Real:
    return signOne(l, i // 4) * signSite(i)

def flipThree(l: Nat, i: Nat) -> Nat:
    return 4 * flipTwo(l, i // 4) + flipSite(i)

@table(2, 64 * memory)
def signThree(l: Nat, i: Nat) -> Real:
    return signTwo(l, i // 4) * signSite(i)

def mirrorFactor(l: Nat, i: Nat, j: Nat) -> Real:
    return signThree(l, i) * signThree(l, j)

assert all(
    all(flipped(l, m) < dim(l) and flipped(l, flipped(l, m)) == m and flipSign(l, m) ** 2 == 1 and metricPart(l, 0, flipped(l, m)) == metricPart(l, 0, m)
        and metricPart(l, 1, flipped(l, m)) == metricPart(l, 1, m) and memoryCharge(l, flipped(l, m)) == memoryCharge(l, m)
        and min(few() - flipped(l, m), 1) == min(few() - m, 1) for m in range(dim(l)))
    and all(flippedEmission(l, e) < emissions(l) and flippedEmission(l, flippedEmission(l, e)) == e and emissionSign(l, e) ** 2 == 1
            and all(krausPart(l, p, flippedEmission(l, e), flipped(1 - l, a), flipOne(l, i)) == emissionSign(l, e) * flipSign(1 - l, a) * signOne(l, i) * krausPart(l, p, e, a, i)
                    for a in range(dim(1 - l)) for i in range(4 * dim(l)) for p in range(2)) for e in range(emissions(l)))
    and all(all(label(l, 2, i) != label(l, 2, j) and label(l, 2, flipTwo(l, i)) != label(l, 2, flipTwo(l, j))
                or label(l, 2, i) == label(l, 2, j) and label(l, 2, flipTwo(l, i)) == label(l, 2, flipTwo(l, j))
                and valueTable(l, flipTwo(l, i), place(l, 2, flipTwo(l, j))) == signTwo(l, i) * signTwo(l, j) * valueTable(l, i, place(l, 2, j))
                for j in range(16 * dim(l))) and flipTwo(l, i) < 16 * dim(l) and flipTwo(l, flipTwo(l, i)) == i and flipTwo(l, i) // 16 == flipped(l, i // 16) for i in range(16 * dim(l)))
    and all(flipThree(l, i) < 64 * dim(l) and label(l, 3, flipThree(l, i)) == flippedLabel(label(l, 3, i)) and flippedLabel(flippedLabel(label(l, 3, i))) == label(l, 3, i)
            and flipThree(l, i) // 64 == flipped(l, i // 64) and flipThree(l, i) // 16 == flipOne(l, i // 16)
            and all(term(l, k, flipThree(l, i) % 64, flipThree(l, 64 * (i // 64) + T) % 64) == mirrorFactor(l, i, 64 * (i // 64) + T) * term(l, k, i % 64, T)
                    and jump(0, 0, flipThree(l, i) % 64, flipThree(l, 64 * (i // 64) + T) % 64) == mirrorFactor(l, i, 64 * (i // 64) + T) * jump(0, 0, i % 64, T)
                    and same(flipThree(l, i) % 64, flipThree(l, 64 * (i // 64) + T) % 64) == mirrorFactor(l, i, 64 * (i // 64) + T) * same(i % 64, T)
                    for T in range(64) for k in range(2)) for i in range(64 * dim(l)))
    for l in range(2))

assert all(flipThree(l, flipThree(l, i)) == i and signThree(l, i) * signThree(l, i) == 1 and (flippedLabel(label(l, 3, i)) == label(l, 3, i)
           or min(pivot(l, 3, flipThree(l, i)), 1) == min(pivot(l, 3, i), 1)) for l in range(2) for i in range(64 * dim(l)))

assert all(c % labels() < flippedLabel(c % labels()) or psd(members(c // labels(), 3, c % labels()), lambda p, q: (2 if q < p else real(1)) * surplus(
    c // labels(), member(c // labels(), 3, c % labels(), q), member(c // labels(), 3, c % labels(), p)) if q <= p else 0) for c in range(2 * labels()))
```

The certificate's arrays, by value or by size: dim = [1080, 1080, 1468, 1481]; siteLabel = [0, 19, 21, 40]; labels = 320; label: 4 × 4 × 118480; place: 4 × 4 × 118480; order: 4 × 4 × 118480; start: 4 × 4 × 321; widest = [102, 314, 106, 1278, 3748]; drift = [0, 20]; piece: 2 × 320; pieces = 67; shape: 2 × 67 × 3; bondCharge: 2 × 1481; potentialData: 2 × 1481 × 102; tensorData: 506735; emissions = [4, 4]; few = 13; family = 17; spins = 5; pivot: 2 × 4 × 69120; emitted = [[320, 299, 301, 280], [299, 301, 320, 280]]; memoryCharge: 2 × 1080; share = [0.0, 1.0]; mu = -0.09327049972489476; chargeCount: 1080; krausData: 315256; grid = 1; plain: 2 × 4320; inFactor: 2 × 4320 × 5; inIndex: 2 × 4320 × 5 × 2; outFactor: 2 × 4 × 1080 × 5; outIndex: 2 × 4 × 1080 × 5; columnSlot: 2 × 2 × 4 × 4320; rowSlot: 2 × 4 × 1080; valueSlot: 2 × 17280; valueFactor: 2 × 17280 × 5 × 2; valueIndex: 2 × 17280 × 5 × 3; valueData: 2015466; flipped: 2 × 1080; flipSign: 2 × 1080; flippedEmission = [[0, 2, 1, 3], [1, 0, 2, 3]]; emissionSign = [[1, 1, 1, -1], [1, 1, 1, -1]]; flippedLabel: 320; offset = 4.0; metricData: 2 × 2 × 1080 × 2; headData: 2 × 17 × 52 × 2; tailData: 2 × 17 × 17 × 16 × 2; scaleData = [1.256103515625, 0.0]; exactData: 101277 × 2; limbs = 2.

## Proof

Comments that start with `-->` or `/->` are Lean's own output: what is new in the first goal and its hypotheses before the next tactic, apart from very long entries. In them, … is a subterm that hasn't changed since that goal or hypothesis was last shown.

```lean
/-!
# Two-sided bounds on the onset of ferromagnetism in Tasaki's chain

The lower bound runs a quantum channel `Λ` along the ring, which compresses the sites it has passed
into a finite memory. The numerical fact is `h + X ⊗ 1 − Λ*(X) ≥ 0` on the memory and three sites,
with equality only on the polarised states. It forces a state at or below the polarised energy to
have exponentially few defects (`Certificate.near`), whereas a highest-weight state that isn't
polarised has at least polynomially many (`Near.gap`). The upper bound is a matrix product state.
-/

/-! ## Fermion operators in an abstract algebra -/
open Finset
open scoped RealInnerProductSpace

noncomputable section
namespace Tasaki
variable {A : Type} [Ring A] [StarRing A] [Algebra ℝ A] [StarModule ℝ A]

/-- `u` and `v` annihilate electrons in orbitals whose overlap is `g`. -/
structure Anti (u v : Fin 2 → A) (g : ℝ) : Prop where
  cc : ∀ σ τ, u σ * v τ = -(v τ * u σ)
  cs : ∀ σ τ, u σ * star (v τ) = (if σ = τ then g else 0) • 1 - star (v τ) * u σ

namespace Anti
variable {u v w : Fin 2 → A} {g g' : ℝ}
lemma symm (h : Anti u v g) : Anti v u g := by
  refine ⟨fun σ τ => by rw [h.cc, neg_neg], fun σ τ => ?_⟩
  --> σ τ : Fin 2  ⊢ v σ * star (u τ) = (if σ = τ then g else 0) • 1 - star (u τ) * v σ
  have := congrArg star (h.cs τ σ)
  --> this : star (u τ * star (v σ)) = star ((if τ = σ then g else 0) • 1 - star (v σ) * u τ)
  simpa only [star_mul, star_star, star_sub, star_smul, star_one, star_trivial, eq_comm (a := τ)] using this
lemma cast (h : Anti u v g) (e : g = g') : Anti u v g' := e ▸ h
lemma add (h : Anti u w g) (h' : Anti v w g') : Anti (u + v) w (g + g') := by
  refine ⟨fun σ τ => ?_, fun σ τ => ?_⟩
  --> σ τ : Fin 2  ⊢ (u + v) σ * w τ = -(w τ * (u + v) σ)
  · simp only [Pi.add_apply, add_mul, mul_add, h.cc, h'.cc]; /-> ⊢ -(w τ * u σ) + -(w τ * v σ) = -(w τ * u σ + w τ * v σ) -/ module
  --> σ τ : Fin 2  ⊢ (u + v) σ * star (w τ) = (if σ = τ then g + g' else 0) • 1 - star (w τ) * (u + v) σ
  · simp only [Pi.add_apply, add_mul, mul_add, h.cs, h'.cs]; /-> ⊢ (if σ = τ then g else 0) • 1 - star (w τ) * u σ + ((if σ = τ then g' else 0) • 1 - star (w τ) * v σ) = (if σ = τ then g + g' else 0) • 1 - (star (w τ) * u σ + star (w τ) * v σ) -/ split_ifs <;> module
lemma smul (h : Anti u w g) (a : ℝ) : Anti (a • u) w (a * g) := by
  refine ⟨fun σ τ => ?_, fun σ τ => ?_⟩
  --> σ τ : Fin 2  ⊢ (a • u) σ * w τ = -(w τ * (a • u) σ)
  · simp only [Pi.smul_apply, smul_mul_assoc, mul_smul_comm, h.cc]; /-> ⊢ a • -(w τ * u σ) = -(a • (w τ * u σ)) -/ module
  --> σ τ : Fin 2  ⊢ (a • u) σ * star (w τ) = (if σ = τ then a * g else 0) • 1 - star (w τ) * (a • u) σ
  · simp only [Pi.smul_apply, smul_mul_assoc, mul_smul_comm, h.cs]; /-> ⊢ a • ((if σ = τ then g else 0) • 1 - star (w τ) * u σ) = (if σ = τ then a * g else 0) • 1 - a • (star (w τ) * u σ) -/ split_ifs <;> module
lemma ss (h : Anti u v g) (σ τ) : star (u σ) * star (v τ) = -(star (v τ) * star (u σ)) := by
  simpa using congrArg star (h.symm.cc τ σ)
lemma cc' (h : Anti u v g) (σ τ) (z : A) : u σ * (v τ * z) = -(v τ * (u σ * z)) := by
  rw [← mul_assoc, h.cc]; /-> ⊢ -(v τ * u σ) * z = -(v τ * (u σ * z)) -/ noncomm_ring
lemma ss' (h : Anti u v g) (σ τ) (z : A) :
    star (u σ) * (star (v τ) * z) = -(star (v τ) * (star (u σ) * z)) := by
  rw [← mul_assoc, h.ss]; /-> ⊢ -(star (v τ) * star (u σ)) * z = -(star (v τ) * (star (u σ) * z)) -/ noncomm_ring
lemma cs' (h : Anti u v g) (σ τ) (z : A) :
    u σ * (star (v τ) * z) = (if σ = τ then g else 0) • z - star (v τ) * (u σ * z) := by
  rw [← mul_assoc, h.cs, sub_mul, smul_mul_assoc, one_mul, mul_assoc]
lemma sq (h : Anti u u g) (σ) : u σ * u σ = 0 := by
  linear_combination (norm := module) (1 / 2 : ℝ) • h.cc σ σ
lemma sq' (h : Anti u u g) (σ) (z : A) : u σ * (u σ * z) = 0 := by rw [← mul_assoc, h.sq, zero_mul]
lemma ssq (h : Anti u u g) (σ) : star (u σ) * star (u σ) = 0 := by rw [← star_mul, h.sq, star_zero]
lemma ssq' (h : Anti u u g) (σ) (z : A) : star (u σ) * (star (u σ) * z) = 0 := by
  rw [← mul_assoc, h.ssq, zero_mul]
end Anti

def hop (u v : Fin 2 → A) : A := star (u 0) * v 0 + star (u 1) * v 1
def pair (u v : Fin 2 → A) : A := u 0 * v 1 - u 1 * v 0
def dbl (u : Fin 2 → A) : A := star (u 0 * u 1) * (u 0 * u 1)

/-- Puts products in normal order with the given rules. -/
macro "normal_order" "[" ts:Lean.Parser.Tactic.simpLemma,* "]" : tactic =>
  `(tactic| (simp only [hop, pair, dbl, mul_add, add_mul, mul_sub, sub_mul, mul_neg, neg_mul, mul_assoc,
      smul_mul_assoc, mul_smul_comm, mul_one, one_mul, mul_zero, zero_mul, zero_smul, one_smul, star_mul,
      star_star, star_sub, star_one, if_true, if_false, zero_ne_one, one_ne_zero, $ts,*] <;> module))

section
variable {u v w z : Fin 2 → A} {g g' : ℝ}
lemma star_hop : star (hop u v) = hop v u := by simp [hop]
lemma mul_hop (h : Anti w u g) (h' : Anti w v g') (σ) : w σ * hop u v = hop u v * w σ + g • v σ := by
  revert σ; rw [Fin.forall_fin_two]; /-> ⊢ w 0 * hop u v = hop u v * w 0 + g • v 0 ∧ w 1 * hop u v = hop u v * w 1 + g • v 1 -/ constructor <;> normal_order [h.cs', h'.cc]
lemma hop_hop {a b : ℝ} (h : Anti v w g) (h' : Anti z u g') (h1 : Anti v z a) (h2 : Anti u w b) :
    hop u v * hop w z = hop w z * hop u v + g • hop u z - g' • hop w v := by
  normal_order [h.cs', h'.cs', h1.cc, h2.ss']
lemma pair_hop (h : Anti w u g) (h' : Anti v w g') :
    w 0 * w 1 * hop u v = hop u v * (w 0 * w 1) + g • pair w v := by
  normal_order [h.cs', h'.cc, h'.cc']
lemma dbl_eq (h : Anti u u 1) : dbl u = (1 / 2 : ℝ) • (hop u u * hop u u - hop u u) := by
  normal_order [h.cs', h.sq, h.ssq', h.cc 1 0, h.ss' 1 0]
lemma dbl_number (h : Anti u u 1) : dbl u = star (u 0) * u 0 * (star (u 1) * u 1) := by
  normal_order [h.cs', h.sq, h.ssq', h.cc 1 0, h.ss' 1 0]
end

def kd (L x y : ℕ) : ℝ := if x % L = y % L then 1 else 0
@[simp] lemma kd_self (L x) : kd L x x = 1 := if_pos rfl
lemma kd_ne {L x y : ℕ} (h : x ≠ y) (h1 : x < y + L) (h2 : y < x + L) : kd L x y = 0 :=
  if_neg fun e => h (le_antisymm (Nat.ModEq.le_of_lt_add e h1) (Nat.ModEq.le_of_lt_add e.symm h2))
lemma kd_abs (L x y) : |kd L x y| ≤ 1 := by unfold kd; /-> ⊢ |if x % L = y % L then 1 else 0| ≤ 1 -/ split_ifs <;> simp

/-- The anticommutation relations on a ring of `L` sites. -/
def CAR (L : ℕ) (C : ℕ → Fin 2 → A) : Prop := ∀ x y, Anti (C x) (C y) (kd L x y)

/-- The orbital on the sites `x`, `x + 1` and `x + 2`. -/
def orb (C : ℕ → Fin 2 → A) (ν : ℝ) (x : ℕ) : Fin 2 → A := C (x + 1) + ν • (C x + C (x + 2))
def overlap (L : ℕ) (ν : ℝ) (x y : ℕ) : ℝ := kd L (x + 1) y + ν * (kd L x y + kd L (x + 2) y)

variable {L : ℕ} {C : ℕ → Fin 2 → A}
lemma CAR.self (h : CAR L C) (x) : Anti (C x) (C x) 1 := (h x x).cast (kd_self _ _)
lemma CAR.ne (h : CAR L C) {x y} (h0 : x ≠ y) (h1 : x < L) (h2 : y < L) : Anti (C x) (C y) 0 :=
  (h x y).cast (kd_ne h0 (by omega) (by omega))
lemma CAR.orb (h : CAR L C) (ν x y) : Anti (orb C ν x) (C y) (overlap L ν x y) :=
  (h _ _).add (((h _ _).add (h _ _)).smul ν)

/-- The hopping term on three sites that start at a site of parity `l`, up to a factor. -/
def kin (C : ℕ → Fin 2 → A) (ν : ℝ) (l x : ℕ) : A :=
  hop (orb C (if l = 0 then ν else -ν) x) (orb C (if l = 0 then ν else -ν) x) -
    (if l = 0 then 0 else 1 + 2 * ν ^ 2) • 1
def ham (C : ℕ → Fin 2 → A) (ν s U : ℝ) (l x : ℕ) : A :=
  (if l = 0 then 1 else -s) • kin C ν l x + U • dbl (C (x + 1))
def total (C : ℕ → Fin 2 → A) (ν s U : ℝ) (L : ℕ) : A := ∑ x ∈ range L, ham C ν s U (x % 2) x
def spin (C : ℕ → Fin 2 → A) (L : ℕ) (σ τ : Fin 2) : A := ∑ x ∈ range L, star (C x σ) * C x τ

/-- Positive operators that vanish on the polarised states. -/
def defect (C : ℕ → Fin 2 → A) (ν : ℝ) (l x : ℕ) : A :=
  if l = 0 then kin C ν l x else
    star (hop (orb C (-ν) x) (C (x + 1)) - (1 : ℝ) • 1) * (hop (orb C (-ν) x) (C (x + 1)) - (1 : ℝ) • 1) +
    star (hop (orb C (-ν) x) (C x) - (-ν) • 1) * (hop (orb C (-ν) x) (C x) - (-ν) • 1)

/-! ### Removing the state of a site -/

def rm (c : A) (b : ℕ) : A := if b = 0 then c * star c else c
/-- Empties a site that is in the state `s`, and gives zero otherwise. -/
def Rs (u : Fin 2 → A) (s : ℕ) : A := rm (u 1) (s % 2) * rm (u 0) (s / 2)
def electrons (s : ℕ) : ℕ := s % 2 + s / 2
def parity (s : ℕ) : ℝ := if s = 1 ∨ s = 2 then -1 else 1
def siteOp (σ s t : ℕ) : ℝ :=
  if σ = 0 then (if t = s + 2 then 1 else 0) else if s = 0 ∧ t = 1 then 1 else if s = 2 ∧ t = 3 then -1 else 0

macro "one_site" h:ident : tactic =>
  `(tactic| normal_order [Anti.cs $h, Anti.cs' $h, Anti.sq $h, Anti.sq' $h, Anti.ssq $h, Anti.ssq' $h,
      Anti.cc $h 1 0, Anti.cc' $h 1 0, Anti.ss $h 1 0, Anti.ss' $h 1 0])

section
variable {u v : Fin 2 → A}
lemma Rs_complete (h : Anti u u 1) : ∑ s ∈ range 4, star (Rs u s) * Rs u s = 1 := by
  simp [sum_range_succ, Rs, rm]; /-> ⊢ u 0 * star (u 0) * (u 1 * star (u 1)) * (u 1 * star (u 1) * (u 0 * star (u 0))) + u 0 * star (u 0) * star (u 1) * (u 1 * (u 0 * star (u 0))) + star (u 0) * (u 1 * star (u 1)) * (u 1 * star (u 1) * u 0) + star (u 0) * star (u 1) * (u 1 * u 0) = 1 -/ one_site h
lemma Rs_mul (h : Anti u u 1) (σ : Fin 2) {s} (hs : s < 4) :
    Rs u s * u σ = ∑ t ∈ range 4, siteOp σ s t • Rs u t := by
  fin_cases σ <;> interval_cases s <;> simp [sum_range_succ, Rs, rm, siteOp] <;> one_site h
lemma Rs_mul_star (h : Anti u u 1) (σ : Fin 2) {s} (hs : s < 4) :
    Rs u s * star (u σ) = ∑ t ∈ range 4, siteOp σ t s • Rs u t := by
  fin_cases σ <;> interval_cases s <;> simp only [sum_range_succ] <;> simp [Rs, rm, siteOp] <;> one_site h
lemma Rs_odd {c : A} (h1 : ∀ σ, u σ * c = -(c * u σ)) (h2 : ∀ σ, star (u σ) * c = -(c * star (u σ)))
    {s} (hs : s < 4) : Rs u s * c = parity s • (c * Rs u s) := by
  have h3 σ z : u σ * (c * z) = -(c * (u σ * z)) := by rw [← mul_assoc, h1]; /-> ⊢ -(c * u σ) * z = -(c * (u σ * z)) -/ noncomm_ring
  have h4 σ z : star (u σ) * (c * z) = -(c * (star (u σ) * z)) := by rw [← mul_assoc, h2]; /-> ⊢ -(c * star (u σ)) * z = -(c * (star (u σ) * z)) -/ noncomm_ring
  interval_cases s <;> simp [Rs, rm, parity, mul_assoc, h1, h2, h3, h4]
lemma Rs_far (h : Anti u v 0) (σ) {s} (hs : s < 4) : Rs u s * v σ = parity s • (v σ * Rs u s) :=
  Rs_odd (fun _ => h.cc _ _) (fun _ => by simp [h.symm.cs]) hs
lemma Rs_far_star (h : Anti u v 0) (σ) {s} (hs : s < 4) :
    Rs u s * star (v σ) = parity s • (star (v σ) * Rs u s) :=
  Rs_odd (fun _ => by simp [h.cs]) (fun _ => h.ss _ _) hs
end

/-- The operators that commute with the sites before `x`. -/
def future (C : ℕ → Fin 2 → A) (x : ℕ) : StarSubalgebra ℝ A :=
  StarSubalgebra.centralizer ℝ {a | ∃ y < x, ∃ σ, a = C y σ}
def Far (C : ℕ → Fin 2 → A) (x : ℕ) (u : Fin 2 → A) : Prop := ∀ y < x, Anti u (C y) 0

section
variable {x : ℕ} {u v : Fin 2 → A} {O : A}
lemma Far.add (h : Far C x u) (h' : Far C x v) : Far C x (u + v) :=
  fun y hy => ((h y hy).add (h' y hy)).cast (by simp)
lemma Far.smul (h : Far C x u) (a : ℝ) : Far C x (a • u) := fun y hy => ((h y hy).smul a).cast (by simp)
lemma CAR.far (h : CAR L C) {z} (h1 : x ≤ z) (h2 : z < L) : Far C x (C z) :=
  fun y hy => h.ne (by omega) h2 (by omega)
lemma Far.hop (h : Far C x u) (h' : Far C x v) : hop u v ∈ future C x := by
  rw [future, StarSubalgebra.mem_centralizer_iff]
  --> ⊢ ∀ g ∈ {a | ∃ y < x, ∃ σ, a = C y σ}, g * Tasaki.hop u v = Tasaki.hop u v * g ∧ star g * Tasaki.hop u v = Tasaki.hop u v * star g
  rintro _ ⟨y, hy, σ, rfl⟩
  --> y : ℕ;  hy : y < x;  σ : Fin 2
  --> ⊢ C y σ * Tasaki.hop u v = Tasaki.hop u v * C y σ ∧ star (C y σ) * Tasaki.hop u v = Tasaki.hop u v * star (C y σ)
  refine ⟨by simpa using mul_hop (h y hy).symm (h' y hy).symm σ, ?_⟩
  --> ⊢ star (C y σ) * Tasaki.hop u v = Tasaki.hop u v * star (C y σ)
  simpa [star_hop] using (congrArg star (mul_hop (h' y hy).symm (h y hy).symm σ)).symm
lemma future_mono {y} (h : O ∈ future C x) (hy : y ≤ x) : O ∈ future C y := by
  rw [future, StarSubalgebra.mem_centralizer_iff] at *
  --> h : ∀ g ∈ {a | ∃ y < x, ∃ σ, a = C y σ}, g * O = O * g ∧ star g * O = O * star g
  --> ⊢ ∀ g ∈ {a | ∃ y_1 < y, ∃ σ, a = C y_1 σ}, g * O = O * g ∧ star g * O = O * star g
  exact fun g ⟨z, hz, e⟩ => h g ⟨z, by omega, e⟩
lemma future_Rs {y} (h : O ∈ future C x) (hy : y < x) (s) : Commute (Rs (C y) s) O := by
  rw [future, StarSubalgebra.mem_centralizer_iff] at h
  --> h : ∀ g ∈ {a | ∃ y < x, ∃ σ, a = C y σ}, g * O = O * g ∧ star g * O = O * star g
  have this σ b : Commute (rm (C y σ) b) O := by
    obtain ⟨h1, h2⟩ := h _ ⟨y, hy, σ, rfl⟩
    --> h1 : C y σ * O = O * C y σ;  h2 : star (C y σ) * O = O * star (C y σ)
    unfold rm; split_ifs
    --> h✝ : b = 0  ⊢ Commute (C y σ * star (C y σ)) O
    exacts [Commute.mul_left h1 h2, h1]
  exact (this _ _).mul_left (this _ _)
end

lemma sum_mul_range {M : Type} [AddCommMonoid M] (k n : ℕ) (f : ℕ → M) :
    ∑ i ∈ range (k * n), f i = ∑ m ∈ range n, ∑ s ∈ range k, f (k * m + s) := by
  induction n with
  | zero => simp
  | succ n ih => rw [Nat.mul_succ, sum_range_add, ih, sum_range_succ]
lemma sum_div_mod {M : Type} [AddCommMonoid M] (k n : ℕ) (f : ℕ → ℕ → M) :
    ∑ i ∈ range (k * n), f (i / k) (i % k) = ∑ m ∈ range n, ∑ s ∈ range k, f m s := by
  rw [sum_mul_range]
  refine sum_congr rfl fun m _ => sum_congr rfl fun s hs => ?_
  rw [mem_range] at hs
  rw [Nat.mul_add_div (by omega), Nat.div_eq_of_lt hs, Nat.mul_add_mod, Nat.mod_eq_of_lt hs, add_zero]
lemma sum_three {M : Type} [AddCommMonoid M] (f : ℕ → ℕ → ℕ → M) :
    ∑ i ∈ range 64, f (i / 4 / 4) (i / 4 % 4) (i % 4) =
      ∑ a ∈ range 4, ∑ b ∈ range 4, ∑ c ∈ range 4, f a b c :=
  (sum_div_mod 4 16 fun m c => f (m / 4) (m % 4) c).trans (sum_div_mod 4 4 fun a b => ∑ c ∈ range 4, f a b c)

def R3 (C : ℕ → Fin 2 → A) (x S : ℕ) : A :=
  Rs (C (x + 2)) (S % 4) * (Rs (C (x + 1)) (S / 4 % 4) * Rs (C x) (S / 4 / 4))

lemma R3_complete (h : CAR L C) (x) : ∑ S ∈ range 64, star (R3 C x S) * R3 C x S = 1 := by
  have k y (z : A) : ∑ s ∈ range 4, star (Rs (C y) s * z) * (Rs (C y) s * z) = star z * z := by
    have := congrArg (fun t => star z * t * z) (Rs_complete (h.self y))
    --> this : (star z * ∑ s ∈ range 4, star (Rs (C y) s) * Rs (C y) s) * z = star z * 1 * z
    simpa [mul_sum, sum_mul, mul_assoc] using this
  refine (sum_three fun a b c => star (Rs (C (x + 2)) c * (Rs (C (x + 1)) b * Rs (C x) a)) *
    (Rs (C (x + 2)) c * (Rs (C (x + 1)) b * Rs (C x) a))).trans ?_
  --> ⊢ ∑ a ∈ range 4, ∑ b ∈ range 4, ∑ c ∈ range 4, star (Rs (C (x + 2)) c * (Rs (C (x + 1)) b * Rs (C x) a)) * (Rs (C (x + 2)) c * (Rs (C (x + 1)) b * Rs (C x) a)) = 1
  simp only [k, Rs_complete (h.self x)]

def Rep (C : ℕ → Fin 2 → A) (x : ℕ) (O : A) (Y : ℕ → ℕ → ℝ) : Prop :=
  ∀ S < 64, R3 C x S * O = ∑ T ∈ range 64, Y S T • R3 C x T

/-- `O` acts on three sites from `x` on, with the matrix `Y`. -/
structure Loc (C : ℕ → Fin 2 → A) (x : ℕ) (O : A) (Y : ℕ → ℕ → ℝ) : Prop where
  rep : Rep C x O Y
  adj : Rep C x (star O) fun S T => Y T S
  mem : O ∈ future C x

def delta (i j : ℕ) : ℝ := if i = j then 1 else 0
def factor (k j σ s t : ℕ) : ℝ := if j < k then parity s * delta s t else if j = k then siteOp σ s t else delta s t
/-- The matrix of the annihilator of spin `σ` on the `k`th of three sites. -/
def ann (k σ S T : ℕ) : ℝ :=
  factor k 0 σ (S / 4 / 4) (T / 4 / 4) * factor k 1 σ (S / 4 % 4) (T / 4 % 4) * factor k 2 σ (S % 4) (T % 4)

section
variable {x : ℕ} {O P : A} {Y Z : ℕ → ℕ → ℝ}
lemma Rep.add (h : Rep C x O Y) (h' : Rep C x P Z) : Rep C x (O + P) fun S T => Y S T + Z S T :=
  fun S hS => by simp [mul_add, h S hS, h' S hS, add_smul, sum_add_distrib]
lemma Rep.smul (h : Rep C x O Y) (a : ℝ) : Rep C x (a • O) fun S T => a * Y S T :=
  fun S hS => by simp [h S hS, smul_sum, mul_smul]
lemma Rep.mul (h : Rep C x O Y) (h' : Rep C x P Z) :
    Rep C x (O * P) fun S T => ∑ W ∈ range 64, Y S W * Z W T := fun S hS => by
  --> ⊢ R3 C x S * (O * P) = ∑ T ∈ range 64, (fun S T => ∑ W ∈ range 64, Y S W * Z W T) S T • R3 C x T
  simp only [← mul_assoc, h S hS, sum_mul, sum_smul]
  --> ⊢ ∑ i ∈ range 64, Y S i • R3 C x i * P = ∑ x_1 ∈ range 64, ∑ i ∈ range 64, (Y S i * Z i x_1) • R3 C x x_1
  rw [sum_comm]
  --> ⊢ ∑ i ∈ range 64, Y S i • R3 C x i * P = ∑ y ∈ range 64, ∑ x_1 ∈ range 64, (Y S y * Z y x_1) • R3 C x x_1
  exact sum_congr rfl fun W hW => by simp [h' W (mem_range.1 hW), smul_sum, mul_smul]
lemma Rep.congr (h : Rep C x O Y) (e : ∀ S T, Y S T = Z S T) : Rep C x O Z := funext₂ e ▸ h
lemma Loc.congr (h : Loc C x O Y) (e : ∀ S T, Y S T = Z S T) : Loc C x O Z := funext₂ e ▸ h
lemma Loc.add (h : Loc C x O Y) (h' : Loc C x P Z) : Loc C x (O + P) fun S T => Y S T + Z S T :=
  ⟨h.1.add h'.1, by simpa using h.2.add h'.2, add_mem h.3 h'.3⟩
lemma Loc.smul (h : Loc C x O Y) (a : ℝ) : Loc C x (a • O) fun S T => a * Y S T :=
  ⟨h.1.smul a, by simpa using h.2.smul a, SMulMemClass.smul_mem a h.3⟩
lemma Loc.sub (h : Loc C x O Y) (h' : Loc C x P Z) : Loc C x (O - P) fun S T => Y S T - Z S T := by
  simpa [sub_eq_add_neg] using h.add (h'.smul (-1))
lemma Loc.star (h : Loc C x O Y) : Loc C x (star O) fun S T => Y T S :=
  ⟨h.2, by simpa using h.1, star_mem h.3⟩
lemma Loc.mul (h : Loc C x O Y) (h' : Loc C x P Z) :
    Loc C x (O * P) fun S T => ∑ W ∈ range 64, Y S W * Z W T :=
  ⟨h.1.mul h'.1, by simpa [mul_comm] using h'.2.mul h.2, mul_mem h.3 h'.3⟩
lemma Loc.one : Loc C x 1 delta :=
  ⟨fun S hS => by simp [delta, hS], fun S hS => by simp [delta, hS], one_mem _⟩

lemma rep_site {c : A} {k : ℕ} (hk : k < 3) (y : ℕ → ℕ → ℝ)
    (h1 : ∀ j < k, ∀ s < 4, Rs (C (x + j)) s * c = parity s • (c * Rs (C (x + j)) s))
    (h2 : ∀ s < 4, Rs (C (x + k)) s * c = ∑ t ∈ range 4, y s t • Rs (C (x + k)) t)
    (f : ℕ → ℕ → ℕ → ℝ)
    (hf : ∀ j s t, f j s t = if j < k then parity s * delta s t else if j = k then y s t else delta s t) :
    Rep C x c fun S T => f 0 (S / 4 / 4) (T / 4 / 4) * f 1 (S / 4 % 4) (T / 4 % 4) * f 2 (S % 4) (T % 4) := by
  intro S hS
  --> S : ℕ;  hS : S < 64  ⊢ R3 C x S * c = ∑ T ∈ range 64, (fun S T => …) S T • R3 C x T
  have ha : S / 4 / 4 < 4 := by omega
  have hb : S / 4 % 4 < 4 := by omega
  have hc : S % 4 < 4 := by omega
  refine Eq.trans ?_ (sum_three fun a b d => (f 0 (S / 4 / 4) a * f 1 (S / 4 % 4) b * f 2 (S % 4) d) •
    (Rs (C (x + 2)) d * (Rs (C (x + 1)) b * Rs (C x) a))).symm
  --> ⊢ R3 C x S * c = ∑ a ∈ range 4, ∑ b ∈ range 4, ∑ c ∈ range 4, (f 0 (S / 4 / 4) a * f 1 (S / 4 % 4) b * f 2 (S % 4) c) • (Rs (C (x + 2)) c * (Rs (C (x + 1)) b * Rs (C x) a))
  rw [R3]
  --> ⊢ Rs (C (x + 2)) (S % 4) * (Rs (C (x + 1)) (S / 4 % 4) * Rs (C x) (S / 4 / 4)) * c = …
  generalize S / 4 / 4 = a, S / 4 % 4 = b, S % 4 = d at *
  --> a b d : ℕ;  ha : a < 4;  hb : b < 4;  hc : d < 4
  --> ⊢ Rs (C (x + 2)) d * (Rs (C (x + 1)) b * Rs (C x) a) * c = ∑ a_1 ∈ range 4, ∑ b_1 ∈ range 4, ∑ c ∈ range 4, (f 0 a a_1 * f 1 b b_1 * f 2 d c) • (Rs (C (x + 2)) c * (Rs (C (x + 1)) b_1 * Rs (C x) a_1))
  have h0 := h1 0
  --> h0 : 0 < k → ∀ s < 4, Rs (C (x + 0)) s * c = parity s • (c * Rs (C (x + 0)) s)
  simp only [add_zero] at h0
  --> h0 : 0 < k → ∀ s < 4, Rs (C x) s * c = parity s • (c * Rs (C x) s)
  simp only [mul_assoc (G := A)]
  --> ⊢ Rs (C (x + 2)) d * (Rs (C (x + 1)) b * (Rs (C x) a * c)) = …
  interval_cases k
  --> hk : 0 < 3;  h1 : ∀ j < 0, ∀ s < 4, Rs (C (x + j)) s * c = parity s • (c * Rs (C (x + j)) s)
  --> h2 : ∀ s < 4, Rs (C (x + 0)) s * c = ∑ t ∈ range 4, y s t • Rs (C (x + 0)) t
  --> hf : ∀ (j s t : ℕ), f j s t = if j < 0 then parity s * delta s t else if j = 0 then y s t else delta s t
  --> h0 : 0 < 0 → ∀ s < 4, Rs (C x) s * c = parity s • (c * Rs (C x) s)
  · rw [add_zero] at h2
    --> h2 : ∀ s < 4, Rs (C x) s * c = ∑ t ∈ range 4, y s t • Rs (C x) t
    simp [h2 a ha, hf, delta, hb, hc, mul_sum]
  --> hk : 1 < 3;  h1 : ∀ j < 1, ∀ s < 4, Rs (C (x + j)) s * c = parity s • (c * Rs (C (x + j)) s)
  --> h2 : ∀ s < 4, Rs (C (x + 1)) s * c = ∑ t ∈ range 4, y s t • Rs (C (x + 1)) t
  --> hf : ∀ (j s t : ℕ), f j s t = if j < 1 then parity s * delta s t else if j = 1 then y s t else delta s t
  --> h0 : 0 < 1 → ∀ s < 4, Rs (C x) s * c = parity s • (c * Rs (C x) s)
  · rw [h0 (by omega) a ha, mul_smul_comm, ← mul_assoc _ c, h2 b hb]
    --> ⊢ Rs (C (x + 2)) d * parity a • ((∑ t ∈ range 4, y b t • Rs (C (x + 1)) t) * Rs (C x) a) = …
    simp [hf, delta, ha, hc, mul_sum, sum_mul, smul_sum, mul_smul]
  --> hk : 2 < 3;  h1 : ∀ j < 2, ∀ s < 4, Rs (C (x + j)) s * c = parity s • (c * Rs (C (x + j)) s)
  --> h2 : ∀ s < 4, Rs (C (x + 2)) s * c = ∑ t ∈ range 4, y s t • Rs (C (x + 2)) t
  --> hf : ∀ (j s t : ℕ), f j s t = if j < 2 then parity s * delta s t else if j = 2 then y s t else delta s t
  --> h0 : 0 < 2 → ∀ s < 4, Rs (C x) s * c = parity s • (c * Rs (C x) s)
  · rw [h0 (by omega) a ha, mul_smul_comm, ← mul_assoc _ c, h1 1 (by omega) b hb]
    --> ⊢ Rs (C (x + 2)) d * parity a • (parity b • (c * Rs (C (x + 1)) b) * Rs (C x) a) = …
    simp only [smul_mul_assoc, mul_smul_comm, mul_assoc (G := A)]
    --> ⊢ parity a • parity b • (Rs (C (x + 2)) d * (c * (Rs (C (x + 1)) b * Rs (C x) a))) = …
    rw [← mul_assoc _ c, h2 d hc]
    --> ⊢ parity a • parity b • ((∑ t ∈ range 4, y d t • Rs (C (x + 2)) t) * (Rs (C (x + 1)) b * Rs (C x) a)) = …
    simp [hf, delta, ha, hb, mul_sum, sum_mul, smul_sum, mul_smul]

/-- The two annihilators `u` have the matrices `y`. -/
structure Spinor (C : ℕ → Fin 2 → A) (x : ℕ) (u : Fin 2 → A) (y : ℕ → ℕ → ℕ → ℝ) : Prop where
  rep : ∀ σ : Fin 2, Rep C x (u σ) (y σ)
  adj : ∀ σ : Fin 2, Rep C x (star (u σ)) fun S T => y σ T S
  far : Far C x u

lemma CAR.spinor (h : CAR L C) (hx : x + 3 ≤ L) (k) (hk : k < 3) : Spinor C x (C (x + k)) (ann k) := by
  refine ⟨fun σ => ?_, fun σ => ?_, h.far (by omega) (by omega)⟩
  --> σ : Fin 2  ⊢ Rep C x (C (x + k) σ) (ann k ↑σ)
  · exact rep_site hk _ (fun j hj s hs => Rs_far (h.ne (by omega) (by omega) (by omega)) σ hs)
      (fun s hs => Rs_mul (h.self _) σ hs) (fun j => factor k j σ) fun _ _ _ => rfl
  --> σ : Fin 2  ⊢ Rep C x (star (C (x + k) σ)) fun S T => ann k (↑σ) T S
  · refine rep_site hk _ (fun j hj s hs => Rs_far_star (h.ne (by omega) (by omega) (by omega)) σ hs)
      (fun s hs => Rs_mul_star (h.self _) σ hs) (fun j s t => factor k j σ t s) fun j s t => ?_
    --> j s t : ℕ
    --> ⊢ factor k j (↑σ) t s = if j < k then parity s * delta s t else if j = k then siteOp (↑σ) t s else delta s t
    by_cases e : s = t
    --> e : s = t
    · simp [factor, e]
    --> e : ¬s = t
    · simp [factor, delta, e, Ne.symm e]

variable {u v : Fin 2 → A} {y z : ℕ → ℕ → ℕ → ℝ}
lemma Spinor.add (h : Spinor C x u y) (h' : Spinor C x v z) :
    Spinor C x (u + v) fun σ S T => y σ S T + z σ S T :=
  ⟨fun σ => (h.1 σ).add (h'.1 σ), fun σ => by simpa using (h.2 σ).add (h'.2 σ), h.3.add h'.3⟩
lemma Spinor.smul (h : Spinor C x u y) (a : ℝ) : Spinor C x (a • u) fun σ S T => a * y σ S T :=
  ⟨fun σ => (h.1 σ).smul a, fun σ => by simpa using (h.2 σ).smul a, h.3.smul a⟩
lemma Spinor.hop (h : Spinor C x u y) (h' : Spinor C x v z) :
    Loc C x (hop u v) fun S T => ∑ σ ∈ range 2, ∑ W ∈ range 64, y σ W S * z σ W T := by
  refine ⟨(((h.2 0).mul (h'.1 0)).add ((h.2 1).mul (h'.1 1))).congr fun S T => ?_, ?_, h.3.hop h'.3⟩
  --> S T : ℕ  ⊢ ∑ W ∈ range 64, y (↑0) W S * z (↑0) W T + ∑ W ∈ range 64, y (↑1) W S * z (↑1) W T = …
  · simp [sum_range_succ _ 1]
  --> ⊢ Rep C x (star (Tasaki.hop u v)) fun S T => ∑ σ ∈ range 2, ∑ W ∈ range 64, y σ W T * z σ W S
  · rw [star_hop]
    --> ⊢ Rep C x (Tasaki.hop v u) fun S T => ∑ σ ∈ range 2, ∑ W ∈ range 64, y σ W T * z σ W S
    exact (((h'.2 0).mul (h.1 0)).add ((h'.2 1).mul (h.1 1))).congr fun S T => by
      --> S T : ℕ  ⊢ ∑ W ∈ range 64, z (↑0) W S * y (↑0) W T + ∑ W ∈ range 64, z (↑1) W S * y (↑1) W T = …
      simp [sum_range_succ _ 1, mul_comm]
end

/-! ### Representations -/

variable {H : Type} [NormedAddCommGroup H] [InnerProductSpace ℝ H] [FiniteDimensional ℝ H]
variable (π : A →⋆ₐ[ℝ] (H →L[ℝ] H))

lemma act_mul (a b : A) (ψ : H) : π (a * b) ψ = π a (π b ψ) := by simp
lemma inner_star (a : A) (φ ψ : H) : ⟪φ, π (star a) ψ⟫ = ⟪π a φ, ψ⟫ := by
  rw [map_star, ContinuousLinearMap.star_eq_adjoint, ContinuousLinearMap.adjoint_inner_right]
lemma inner_star_mul (a b : A) (φ ψ : H) : ⟪φ, π (star a * b) ψ⟫ = ⟪π a φ, π b ψ⟫ := by
  rw [act_mul, inner_star]
def ex (ψ : H) : A →ₗ[ℝ] ℝ where
  toFun a := ⟪ψ, π a ψ⟫
  map_add' a b := by simp [inner_add_right]
  map_smul' a b := by simp [inner_smul_right]
lemma ex_def (ψ : H) (a : A) : ex π ψ a = ⟪ψ, π a ψ⟫ := rfl
lemma ex_one (ψ : H) : ex π ψ 1 = ‖ψ‖ ^ 2 := by simp [ex_def]
lemma ex_sq (ψ : H) (a : A) : ex π ψ (star a * a) = ‖π a ψ‖ ^ 2 := by
  rw [ex_def, inner_star_mul, real_inner_self_eq_norm_sq]
lemma ex_hop (ψ : H) (u : Fin 2 → A) : ex π ψ (hop u u) = ‖π (u 0) ψ‖ ^ 2 + ‖π (u 1) ψ‖ ^ 2 := by
  rw [hop, map_add, ex_sq, ex_sq]

lemma Loc.inner {x O Y} (h : Loc C x O Y) (hC : CAR L C) (φ ψ : H) :
    ⟪φ, π O ψ⟫ = ∑ S ∈ range 64, ∑ T ∈ range 64, Y S T * ⟪π (R3 C x S) φ, π (R3 C x T) ψ⟫ := by
  conv_lhs => rw [← one_mul O, ← R3_complete hC x]
  --> ⊢ ⟪φ, (π ((∑ S ∈ range 64, Star.star (R3 C x S) * R3 C x S) * O)) ψ⟫ = …
  simp only [sum_mul, map_sum, _root_.sum_apply, inner_sum]
  --> ⊢ ∑ i ∈ range 64, ⟪φ, (π (Star.star (R3 C x i) * R3 C x i * O)) ψ⟫ = …
  refine sum_congr rfl fun S hS => ?_
  --> S : ℕ;  hS : S ∈ range 64  ⊢ ⟪φ, (π (Star.star (R3 C x S) * R3 C x S * O)) ψ⟫ = …
  rw [mul_assoc, inner_star_mul, h.1 S (mem_range.1 hS)]
  --> ⊢ ⟪(π (R3 C x S)) φ, (π (∑ T ∈ range 64, Y S T • R3 C x T)) ψ⟫ = …
  simp [inner_sum, inner_smul_right]

def Bd (a : A) (c : ℝ) : Prop := ‖π a‖ ≤ c
section
variable {π} {a b : A} {c d : ℝ}
lemma Bd.mono (h : Bd π a c) (e : c ≤ d) : Bd π a d := le_trans h e
lemma Bd.add (h : Bd π a c) (h' : Bd π b d) : Bd π (a + b) (c + d) := by
  rw [Bd, map_add]; /-> ⊢ ‖π a + π b‖ ≤ c + d -/ exact norm_add_le_of_le h h'
lemma Bd.sub (h : Bd π a c) (h' : Bd π b d) : Bd π (a - b) (c + d) := by
  rw [Bd, map_sub]; /-> ⊢ ‖π a - π b‖ ≤ c + d -/ exact norm_sub_le_of_le h h'
lemma Bd.mul (h : Bd π a c) (h' : Bd π b d) : Bd π (a * b) (c * d) := by
  rw [Bd, map_mul]; /-> ⊢ ‖π a * π b‖ ≤ c * d -/ exact norm_mul_le_of_le h h'
lemma Bd.star (h : Bd π a c) : Bd π (star a) c := by rwa [Bd, map_star, ContinuousLinearMap.star_eq_adjoint, LinearIsometryEquiv.norm_map]
lemma Bd.smul {t : ℝ} (h : Bd π a c) (ht : |t| ≤ d) : Bd π (t • a) (d * c) := by
  rw [Bd, map_smul, norm_smul]; /-> ⊢ ‖t‖ * ‖π a‖ ≤ d * c -/ exact mul_le_mul ht h (norm_nonneg _) ((abs_nonneg _).trans ht)
lemma Bd.one : Bd π 1 1 := by rw [Bd, map_one]; /-> ⊢ ‖1‖ ≤ 1 -/ exact ContinuousLinearMap.norm_id_le
lemma Bd.apply (h : Bd π a c) {ψ : H} (h' : ‖ψ‖ ≤ d) : ‖π a ψ‖ ≤ c * d :=
  (π a).le_of_opNorm_le_of_le h h'
lemma Anti.bd {u : Fin 2 → A} (h : Anti u u 1) (σ) : Bd π (u σ) 1 := by
  refine ContinuousLinearMap.opNorm_le_bound _ zero_le_one fun ψ => ?_
  --> ψ : H  ⊢ ‖(π (u σ)) ψ‖ ≤ 1 * ‖ψ‖
  have h1 := ex_sq π ψ (star (u σ))
  --> h1 : (ex π ψ) (star (star (u σ)) * star (u σ)) = ‖(π (star (u σ))) ψ‖ ^ 2
  rw [star_star, h.cs, map_sub, ex_sq, if_pos rfl, one_smul, ex_one] at h1
  --> h1 : ‖ψ‖ ^ 2 - ‖(π (u σ)) ψ‖ ^ 2 = ‖(π (star (u σ))) ψ‖ ^ 2
  rw [one_mul]
  --> ⊢ ‖(π (u σ)) ψ‖ ≤ ‖ψ‖
  exact le_of_sq_le_sq (by nlinarith [sq_nonneg ‖π (star (u σ)) ψ‖]) (norm_nonneg _)
lemma Bd.hop {u v : Fin 2 → A} (h : ∀ σ, Bd π (u σ) c) (h' : ∀ σ, Bd π (v σ) d) :
    Bd π (hop u v) (c * d + c * d) := ((h 0).star.mul (h' 0)).add ((h 1).star.mul (h' 1))
lemma CAR.bd_orb (h : CAR L C) {ν : ℝ} (hν : |ν| ≤ 4) (x σ) : Bd π (Tasaki.orb C ν x σ) 10 :=
  (((h.self _).bd σ).add ((((h.self _).bd σ).add ((h.self _).bd σ)).smul hν)).mono (by norm_num)
end

end Tasaki
end

/-! ## Few local defects imply long-range order -/
noncomputable section
namespace Tasaki
variable {A : Type} [Ring A] [StarRing A] [Algebra ℝ A] [StarModule ℝ A]
variable {H : Type} [NormedAddCommGroup H] [InnerProductSpace ℝ H] [FiniteDimensional ℝ H]
variable (π : A →⋆ₐ[ℝ] (H →L[ℝ] H)) (L : ℕ) (C : ℕ → Fin 2 → A) (ν : ℝ) (ψ : H) (η : ℝ)

/-- Moves an electron from site `y` to a lower-band orbital. It annihilates the polarised states. -/
def move (x y : ℕ) : A := hop (orb C (-ν) x) (C y) - overlap L (-ν) x y • 1

/-- Locally, `ψ` is within `η` of a polarised state. -/
structure Near : Prop where
  car : CAR L C
  big : 5 ≤ L
  nu : |ν| ≤ 4
  upper : ∀ x, x % 2 = 0 → ∀ σ, ‖π (orb C ν x σ) ψ‖ ≤ η
  mid : ∀ x, x % 2 = 1 → ‖π (move L C ν x (x + 1)) ψ‖ ≤ η
  left : ∀ x, x % 2 = 1 → ‖π (move L C ν x x) ψ‖ ≤ η
  double : ∀ x, ‖π (C (x + 1) 0 * C (x + 1) 1) ψ‖ ≤ η

variable {π L C ν ψ η}

lemma kd_near {x y : ℕ} (h1 : x < y + L) (h2 : y < x + L) : kd L x y = if x = y then 1 else 0 := by
  split_ifs with h
  --> h : x = y  ⊢ kd L x y = 1
  exacts [by simp [h], kd_ne h h1 h2]
lemma overlap_mid (hL : 5 ≤ L) (x) : overlap L ν x (x + 1) = 1 := by
  simp (disch := omega) [overlap, kd_near]
lemma overlap_left (hL : 5 ≤ L) (x) : overlap L ν x x = ν := by
  simp (disch := omega) [overlap, kd_near]
lemma overlap_far {x y} (h1 : y < x) (h2 : x + 2 < y + L) : overlap L ν x y = 0 := by
  simp (disch := omega) [overlap, kd_ne]
lemma overlap_abs (hν : |ν| ≤ 4) (x y) : |overlap L (-ν) x y| ≤ 10 := by
  rw [abs_le] at *
  --> hν : -4 ≤ ν ∧ ν ≤ 4  ⊢ -10 ≤ overlap L (-ν) x y ∧ overlap L (-ν) x y ≤ 10
  unfold overlap kd; /-> ⊢ -10 ≤ (if (x + 1) % L = y % L then 1 else 0) + -ν * ((if x % L = y % L then 1 else 0) + if (x + 2) % L = y % L then 1 else 0) ∧ (if (x + 1) % L = y % L then 1 else 0) + -ν * ((if x % L = y % L then 1 else 0) + if (x + 2) % L = y % L then 1 else 0) ≤ 10 -/ split_ifs <;> constructor <;> linarith

lemma near_of_defect (hC : CAR L C) (hL : 5 ≤ L) (hν : |ν| ≤ 4) (hη : 0 ≤ η)
    (h : ∀ x, ex π ψ (defect C ν (x % 2) x) ≤ η ^ 2) (h' : ∀ x, ex π ψ (dbl (C (x + 1))) ≤ η ^ 2) :
    Near π L C ν ψ η := by
  have k {a b : ℝ} (h : a ^ 2 + b ^ 2 ≤ η ^ 2) : a ≤ η ∧ b ≤ η :=
    ⟨le_of_sq_le_sq (by nlinarith) hη, le_of_sq_le_sq (by nlinarith) hη⟩
  refine ⟨hC, hL, hν, fun x hx => ?_, fun x hx => ?_, fun x hx => ?_, fun x => ?_⟩
  --> x : ℕ;  hx : x % 2 = 0  ⊢ ∀ (σ : Fin 2), ‖(π (orb C ν x σ)) ψ‖ ≤ η
  · have := h x
    --> this : (ex π ψ) (defect C ν (x % 2) x) ≤ η ^ 2
    simp only [hx, defect, kin, if_true, zero_smul, sub_zero, ex_hop] at this
    --> this : ‖(π (orb C ν x 0)) ψ‖ ^ 2 + ‖(π (orb C ν x 1)) ψ‖ ^ 2 ≤ η ^ 2
    exact Fin.forall_fin_two.2 (k this)
  --> x : ℕ;  hx : x % 2 = 1  ⊢ ‖(π (move L C ν x (x + 1))) ψ‖ ≤ η
  · have := h x
    --> this : (ex π ψ) (defect C ν (x % 2) x) ≤ η ^ 2
    rw [hx, defect, if_neg one_ne_zero, map_add, ex_sq, ex_sq] at this
    --> this : ‖(π (hop (orb C (-ν) x) (C (x + 1)) - 1 • 1)) ψ‖ ^ 2 + ‖(π (hop (orb C (-ν) x) (C x) - -ν • 1)) ψ‖ ^ 2 ≤ η ^ 2
    rw [move, overlap_mid hL]; /-> ⊢ ‖(π (hop (orb C (-ν) x) (C (x + 1)) - 1 • 1)) ψ‖ ≤ η -/ exact (k this).1
  --> x : ℕ;  hx : x % 2 = 1  ⊢ ‖(π (move L C ν x x)) ψ‖ ≤ η
  · have := h x
    --> this : (ex π ψ) (defect C ν (x % 2) x) ≤ η ^ 2
    rw [hx, defect, if_neg one_ne_zero, map_add, ex_sq, ex_sq] at this
    --> this : ‖(π (hop (orb C (-ν) x) (C (x + 1)) - 1 • 1)) ψ‖ ^ 2 + ‖(π (hop (orb C (-ν) x) (C x) - -ν • 1)) ψ‖ ^ 2 ≤ η ^ 2
    rw [move, overlap_left hL]; /-> ⊢ ‖(π (hop (orb C (-ν) x) (C x) - -ν • 1)) ψ‖ ≤ η -/ exact (k this).2
  --> x : ℕ  ⊢ ‖(π (C (x + 1) 0 * C (x + 1) 1)) ψ‖ ≤ η
  · exact le_of_sq_le_sq (by simpa only [dbl, ex_sq] using h' x) hη

section
variable {a b : A} {c d : ℝ}
lemma small_add (h : ‖π a ψ‖ ≤ c) (h' : ‖π b ψ‖ ≤ d) : ‖π (a + b) ψ‖ ≤ c + d := by
  rw [map_add]; /-> ⊢ ‖(π a + π b) ψ‖ ≤ c + d -/ exact norm_add_le_of_le h h'
lemma small_sub (h : ‖π a ψ‖ ≤ c) (h' : ‖π b ψ‖ ≤ d) : ‖π (a - b) ψ‖ ≤ c + d := by
  rw [map_sub]; /-> ⊢ ‖(π a - π b) ψ‖ ≤ c + d -/ exact norm_sub_le_of_le h h'
lemma small_mul (h : Bd π a c) (h' : ‖π b ψ‖ ≤ d) : ‖π (a * b) ψ‖ ≤ c * d := by
  rw [act_mul]; /-> ⊢ ‖(π a) ((π b) ψ)‖ ≤ c * d -/ exact h.apply h'
lemma small_smul {t : ℝ} (h : |t| ≤ c) (h' : ‖π b ψ‖ ≤ d) : ‖π (t • b) ψ‖ ≤ c * d := by
  simpa using small_mul (Bd.one.smul h) h'
end

namespace Near
variable (h : Near π L C ν ψ η)
include h
lemma nonneg : 0 ≤ η := (norm_nonneg _).trans (h.double 0)
lemma bd (x σ) : Bd π (C x σ) 1 := (h.car.self x).bd σ
lemma bd_orb (x σ) : Bd π (orb C (-ν) x σ) 10 := h.car.bd_orb (by simpa using h.nu) x σ
lemma bd_move (x y) : Bd π (move L C ν x y) 30 :=
  ((Bd.hop (h.bd_orb x) (h.bd y)).sub (Bd.one.smul (overlap_abs h.nu x y))).mono (by norm_num)

lemma chain {x k y c d} (hk : k % 2 = 1) (h1 : ‖π (move L C ν x (k + 1)) ψ‖ ≤ c)
    (h2 : ‖π (move L C ν k y) ψ‖ ≤ d) : ‖π (move L C ν x y) ψ‖ ≤ 30 * d + 30 * c + 10 * η := by
  have e : move L C ν x y = move L C ν x (k + 1) * move L C ν k y - move L C ν k y * move L C ν x (k + 1)
      + overlap L (-ν) x y • move L C ν k (k + 1) := by
    have o := h.car.orb (-ν)
    --> o : ∀ (x y : ℕ), Anti (orb C (-ν) x) (C y) (overlap L (-ν) x y)
    have := hop_hop (o k (k + 1)).symm (o x y).symm (h.car _ _)
      ((o x _).symm.add (((o x _).symm.add (o x _).symm).smul _)).symm
    --> this : hop (orb C (-ν) x) (C (k + 1)) * hop (orb C (-ν) k) (C y) = hop (orb C (-ν) k) (C y) * hop (orb C (-ν) x) (C (k + 1)) + overlap L (-ν) k (k + 1) • hop (orb C (-ν) x) (C y) - overlap L (-ν) x y • hop (orb C (-ν) k) (C (k + 1))
    simp only [move, sub_mul, mul_sub, this, overlap_mid h.big, smul_mul_assoc, mul_smul_comm, one_mul, mul_one]
    module
  rw [e]
  --> ⊢ ‖(π (move L C ν x (k + 1) * move L C ν k y - move L C ν k y * move L C ν x (k + 1) + overlap L (-ν) x y • move L C ν k (k + 1))) ψ‖ ≤ 30 * d + 30 * c + 10 * η
  exact small_add (small_sub (small_mul (h.bd_move _ _) h2) (small_mul (h.bd_move _ _) h1))
    (small_smul (overlap_abs h.nu _ _) (h.mid k hk))

lemma next {k} (hk : k % 2 = 1) : ‖π (move L C ν (k + 2) (k + 1)) ψ‖ * |ν| ≤ 25 * η := by
  have e : ν • move L C ν (k + 2) (k + 1) = hop (orb C (-ν) (k + 2)) (orb C ν (k + 1)) -
      move L C ν (k + 2) (k + 2) - ν • move L C ν (k + 2) (k + 2 + 1) := by
    have := h.big
    --> this : 5 ≤ L
    rw [move, move, move, overlap_mid h.big, overlap_left h.big, overlap_far (by omega) (by omega)]
    --> ⊢ ν • (hop (orb C (-ν) (k + 2)) (C (k + 1)) - 0 • 1) = … - (hop (orb C (-ν) (k + 2)) (C (k + 2)) - -ν • 1) - ν • (hop (orb C (-ν) (k + 2)) (C (k + 2 + 1)) - 1 • 1)
    generalize orb C (-ν) (k + 2) = u
    --> u : Fin 2 → A
    --> ⊢ ν • (hop u (C (k + 1)) - 0 • 1) = hop u (orb C ν (k + 1)) - (hop u (C (k + 2)) - -ν • 1) - ν • (hop u (C (k + 2 + 1)) - 1 • 1)
    normal_order [orb, Pi.add_apply, Pi.smul_apply]
  have b σ := small_mul (h.bd_orb (k + 2) σ).star (h.upper (k + 1) (by omega) σ)
  --> b : ∀ (σ : Fin 2), ‖(π (star (orb C (-ν) (k + 2) σ) * orb C ν (k + 1) σ)) ψ‖ ≤ 10 * η
  have := small_sub (small_sub (small_add (b 0) (b 1)) (h.left (k + 2) (by omega)))
    (small_smul h.nu (h.mid (k + 2) (by omega)))
  --> this : ‖(π (star (orb C (-ν) (k + 2) 0) * orb C ν (k + 1) 0 + star (orb C (-ν) (k + 2) 1) * orb C ν (k + 1) 1 - move L C ν (k + 2) (k + 2) - ν • move L C ν (k + 2) (k + 2 + 1))) ψ‖ ≤ 10 * η + 10 * η + η + 4 * η
  rw [← hop, ← e] at this
  --> this : ‖(π (ν • move L C ν (k + 2) (k + 1))) ψ‖ ≤ 10 * η + 10 * η + η + 4 * η
  simp [norm_smul] at this
  --> this : |ν| * ‖(π (move L C ν (k + 2) (k + 1))) ψ‖ ≤ 10 * η + 10 * η + η + 4 * η
  linarith

lemma doubling {K : ℝ} (hK : 25 ≤ K * |ν|) (hK1 : 1 ≤ K) (t : ℕ) : ∀ r ≤ 2 ^ t, ∀ k, k % 2 = 1 →
    ‖π (move L C ν (k + 2 * r) (k + 1)) ψ‖ ≤ 128 ^ t * K * η := by
  have h0 := h.nonneg
  --> h0 : 0 ≤ η
  induction t with
  | zero =>
    --> ⊢ ∀ r ≤ 2 ^ 0, ∀ (k : ℕ), k % 2 = 1 → ‖(π (move L C ν (k + 2 * r) (k + 1))) ψ‖ ≤ 128 ^ 0 * K * η
    intro r hr k hk
    --> r : ℕ;  hr : r ≤ 2 ^ 0;  k : ℕ;  hk : k % 2 = 1
    interval_cases r
    --> hr : 0 ≤ 2 ^ 0  ⊢ ‖(π (move L C ν (k + 2 * 0) (k + 1))) ψ‖ ≤ 128 ^ 0 * K * η
    · exact (h.mid k hk).trans (by nlinarith)
    --> hr : 1 ≤ 2 ^ 0  ⊢ ‖(π (move L C ν (k + 2 * 1) (k + 1))) ψ‖ ≤ 128 ^ 0 * K * η
    · have p : 0 < |ν| := by nlinarith [abs_nonneg ν]
      exact le_of_mul_le_mul_right ((h.next hk).trans (by nlinarith)) p
  | succ t ih =>
    --> ih : ∀ r ≤ 2 ^ t, ∀ (k : ℕ), k % 2 = 1 → ‖(π (move L C ν (k + 2 * r) (k + 1))) ψ‖ ≤ 128 ^ t * K * η
    --> ⊢ ∀ r ≤ 2 ^ (t + 1), ∀ (k : ℕ), k % 2 = 1 → ‖(π (move L C ν (k + 2 * r) (k + 1))) ψ‖ ≤ 128 ^ (t + 1) * K * η
    intro r hr k hk
    --> r : ℕ;  hr : r ≤ 2 ^ (t + 1);  k : ℕ;  hk : k % 2 = 1
    have a := ih (r - r / 2) (by omega) (k + 2 * (r / 2)) (by omega)
    --> a : ‖(π (move L C ν (k + 2 * (r / 2) + 2 * (r - r / 2)) (k + 2 * (r / 2) + 1))) ψ‖ ≤ 128 ^ t * K * η
    rw [show k + 2 * (r / 2) + 2 * (r - r / 2) = k + 2 * r by omega] at a
    --> a : ‖(π (move L C ν (k + 2 * r) (k + 2 * (r / 2) + 1))) ψ‖ ≤ 128 ^ t * K * η
    refine (h.chain (by omega) a (ih (r / 2) (by omega) k hk)).trans ?_
    --> ⊢ 30 * (128 ^ t * K * η) + 30 * (128 ^ t * K * η) + 10 * η ≤ 128 ^ (t + 1) * K * η
    have : 1 ≤ 128 ^ t * K := one_le_mul_of_one_le_of_one_le (one_le_pow₀ (by norm_num)) hK1
    rw [pow_succ]; /-> ⊢ 30 * (128 ^ t * K * η) + 30 * (128 ^ t * K * η) + 10 * η ≤ 128 ^ t * 128 * K * η -/ nlinarith
end Near

/-- The constant in Poincaré's inequality. -/
def KP (ν : ℝ) : ℝ := 128 * (1 + 25 / |ν|)
lemma one_le_KP : 1 ≤ KP ν := by
  have : 0 ≤ 25 / |ν| := by positivity
  unfold KP; /-> ⊢ 1 ≤ 128 * (1 + 25 / |ν|) -/ linarith

lemma Near.poincare (h : Near π L C ν ψ η) (hν : ν ≠ 0) {r R k : ℕ} (hr : r < R) (hk : k % 2 = 1) :
    ‖π (move L C ν (k + 2 * r) (k + 1)) ψ‖ ≤ KP ν * R ^ 7 * η := by
  have p : 0 < |ν| := abs_pos.2 hν
  have h0 := h.nonneg
  --> h0 : 0 ≤ η
  refine (h.doubling (K := 1 + 25 / |ν|) (by field_simp; linarith) (le_add_of_nonneg_right (by positivity))
    (Nat.log 2 R + 1) r (hr.trans (Nat.lt_pow_succ_log_self one_lt_two R)).le k hk).trans ?_
  --> ⊢ 128 ^ (Nat.log 2 R + 1) * (1 + 25 / |ν|) * η ≤ KP ν * ↑R ^ 7 * η
  have : (128 : ℝ) ^ Nat.log 2 R ≤ R ^ 7 := by
    have := Nat.pow_le_pow_left (Nat.pow_log_le_self 2 (x := R) (by omega)) 7
    --> this : (2 ^ Nat.log 2 R) ^ 7 ≤ R ^ 7
    rw [← pow_mul, pow_mul'] at this
    --> this : (2 ^ 7) ^ Nat.log 2 R ≤ R ^ 7
    exact_mod_cast this
  calc _ = KP ν * 128 ^ Nat.log 2 R * η := by unfold KP; /-> ⊢ 128 ^ (Nat.log 2 R + 1) * (1 + 25 / |ν|) * η = 128 * (1 + 25 / |ν|) * 128 ^ Nat.log 2 R * η -/ ring
    _ ≤ _ := by have := @one_le_KP ν; /-> this : 1 ≤ KP ν -/ gcongr

/-- The mode from the even site `x` on that the polarised state entangles with the sites before. -/
def edge (C : ℕ → Fin 2 → A) (p q : ℝ) : ℕ → ℕ → Fin 2 → A
  | 0, x => C x
  | k + 1, x => q • C x + (-(q * p)) • C (x + 1) + (-p ^ 2) • edge C p q k (x + 2)

lemma edge_far (hC : CAR L C) (p q k) : ∀ x y, y ≤ x → x + 2 * k < L → Far C y (edge C p q k x) := by
  induction k with
  --> ⊢ ∀ (x y : ℕ), y ≤ x → x + 2 * 0 < L → Far C y (edge C p q 0 x)
  | zero => exact fun x y h1 h2 => hC.far h1 h2
  | succ k ih =>
    --> ih : ∀ (x y : ℕ), y ≤ x → x + 2 * k < L → Far C y (edge C p q k x)
    --> ⊢ ∀ (x y : ℕ), y ≤ x → x + 2 * (k + 1) < L → Far C y (edge C p q (k + 1) x)
    exact fun x y h1 h2 => (((hC.far h1 (by omega)).smul _).add ((hC.far (by omega) (by omega)).smul _)).add
      ((ih _ _ (by omega) (by omega)).smul _)

lemma Anti.unit {u v : Fin 2 → A} {a b : ℝ} (hu : Anti u u a) (hv : Anti v v b) (h : Anti v u 0) (t : ℝ) :
    Anti (u + t • v) (u + t • v) (a + t ^ 2 * b) :=
  ((hu.add (h.smul t)).symm.add ((h.symm.add (hv.smul t)).symm.smul t)).cast (by ring)

structure Decay (ν p q : ℝ) : Prop where
  p0 : 0 < p
  q0 : 0 < q
  norm : q ^ 2 = 1 - p ^ 2
  rel : p = ν * q ^ 2

lemma exists_decay (h : 0 < ν) : ∃ p q, Decay ν p q := by
  obtain ⟨p, hp, e⟩ := intermediate_value_Ioo (f := fun p : ℝ => p - ν * (1 - p ^ 2)) zero_le_one
    (by fun_prop) (show (0 : ℝ) ∈ _ by simp [h])
  --> p : ℝ;  hp : p ∈ Set.Ioo 0 1;  e : (fun p => p - ν * (1 - p ^ 2)) p = 0
  have : 0 < 1 - p ^ 2 := by nlinarith [hp.1, hp.2]
  exact ⟨p, √(1 - p ^ 2), hp.1, Real.sqrt_pos.2 this, Real.sq_sqrt this.le, by
    --> ⊢ p = ν * √(1 - p ^ 2) ^ 2
    rw [Real.sq_sqrt this.le]; /-> ⊢ p = ν * (1 - p ^ 2) -/ exact sub_eq_zero.1 e⟩

variable {p q : ℝ}
lemma Decay.p1 (d : Decay ν p q) : p < 1 := by nlinarith [d.norm, d.q0, d.p0]
lemma Decay.q1 (d : Decay ν p q) : q < 1 := by nlinarith [d.norm, d.q0, d.p0]
lemma Decay.ne (d : Decay ν p q) : ν ≠ 0 := fun h => d.p0.ne' (by simpa [h] using d.rel)

lemma edge_unit (hC : CAR L C) (d : Decay ν p q) (k) :
    ∀ x, x + 2 * k < L → Anti (edge C p q k x) (edge C p q k x) 1 := by
  induction k with
  --> ⊢ ∀ (x : ℕ), x + 2 * 0 < L → Anti (edge C p q 0 x) (edge C p q 0 x) 1
  | zero => exact fun x _ => hC.self x
  | succ k ih =>
    --> ih : ∀ (x : ℕ), x + 2 * k < L → Anti (edge C p q k x) (edge C p q k x) 1
    --> ⊢ ∀ (x : ℕ), x + 2 * (k + 1) < L → Anti (edge C p q (k + 1) x) (edge C p q (k + 1) x) 1
    intro x hx
    --> x : ℕ;  hx : x + 2 * (k + 1) < L
    have f := edge_far hC p q k (x + 2) _ le_rfl (by omega)
    --> f : Far C (x + 2) (edge C p q k (x + 2))
    refine ((((hC.self x).smul q).symm.smul q).unit (hC.self (x + 1))
      (((hC.ne (by omega) (by omega) (by omega)).smul q).symm.cast (by simp)) _ |>.unit (ih _ (by omega))
      ((((f x (by omega)).symm.smul _).add ((f (x + 1) (by omega)).symm.smul _)).symm.cast (by simp)) _).cast ?_
    --> ⊢ q * (q * 1) + (-(q * p)) ^ 2 * 1 + (-p ^ 2) ^ 2 * 1 = 1
    linear_combination (1 + p ^ 2) * d.norm

lemma Near.tail_upper (h : Near π L C ν ψ η) (hψ : ‖ψ‖ = 1) (d : Decay ν p q) (σ) (k : ℕ) :
    ∀ x, x % 2 = 0 → ‖π (edge C p q k x σ - q⁻¹ • C x σ) ψ‖ ≤ p / q * η + (p ^ 2) ^ k * (1 + q⁻¹) := by
  have h0 := h.nonneg
  --> h0 : 0 ≤ η
  obtain ⟨p0, q0, n, r⟩ := d
  --> p0 : 0 < p;  q0 : 0 < q;  n : q ^ 2 = 1 - p ^ 2;  r : p = ν * q ^ 2
  induction k with
  | zero =>
    --> ⊢ ∀ (x : ℕ), x % 2 = 0 → ‖(π (edge C p q 0 x σ - q⁻¹ • C x σ)) ψ‖ ≤ p / q * η + (p ^ 2) ^ 0 * (1 + q⁻¹)
    intro x _
    --> x : ℕ;  a✝ : x % 2 = 0
    have := ((h.bd x σ).sub ((h.bd x σ).smul (abs_of_pos (inv_pos.2 q0)).le)).apply hψ.le
    --> this : ‖(π (C x σ - q⁻¹ • C x σ)) ψ‖ ≤ (1 + q⁻¹ * 1) * 1
    refine this.trans ?_
    --> ⊢ (1 + q⁻¹ * 1) * 1 ≤ p / q * η + (p ^ 2) ^ 0 * (1 + q⁻¹)
    simp; /-> ⊢ 0 ≤ p / q * η -/ positivity
  | succ k ih =>
    --> ih : ∀ (x : ℕ), x % 2 = 0 → ‖(π (edge C p q k x σ - q⁻¹ • C x σ)) ψ‖ ≤ p / q * η + (p ^ 2) ^ k * (1 + q⁻¹)
    --> ⊢ ∀ (x : ℕ), x % 2 = 0 → ‖(π (edge C p q (k + 1) x σ - q⁻¹ • C x σ)) ψ‖ ≤ p / q * η + (p ^ 2) ^ (k + 1) * (1 + q⁻¹)
    intro x hx
    --> x : ℕ;  hx : x % 2 = 0
    have e : edge C p q (k + 1) x σ - q⁻¹ • C x σ = (-(p * q)) • orb C ν x σ -
        p ^ 2 • (edge C p q k (x + 2) σ - q⁻¹ • C (x + 2) σ) := by
      simp only [edge, orb, Pi.add_apply, Pi.smul_apply]
      --> ⊢ q • C x σ + -(q * p) • C (x + 1) σ + -p ^ 2 • edge C p q k (x + 2) σ - q⁻¹ • C x σ = -(p * q) • (C (x + 1) σ + ν • (C x σ + C (x + 2) σ)) - …
      match_scalars <;> field_simp <;> grind
    rw [e]
    --> ⊢ ‖(π (-(p * q) • orb C ν x σ - p ^ 2 • (edge C p q k (x + 2) σ - q⁻¹ • C (x + 2) σ))) ψ‖ ≤ …
    refine (small_sub (small_smul (c := p * q) (by rw [abs_neg, abs_of_pos (by positivity)]) (h.upper x hx σ))
      (small_smul (abs_sq p).le (ih (x + 2) (by omega)))).trans (le_of_eq ?_)
    --> ⊢ p * q * η + p ^ 2 * (p / q * η + (p ^ 2) ^ k * (1 + q⁻¹)) = p / q * η + (p ^ 2) ^ (k + 1) * (1 + q⁻¹)
    rw [pow_succ (p ^ 2) k]; field_simp; /-> ⊢ q ^ 2 * η + p * (p * η + (p ^ 2) ^ k * (q + 1)) = η + p * (p ^ 2) ^ k * (q + 1) -/ grind

lemma Near.tail_lower (h : Near π L C ν ψ η) (hψ : ‖ψ‖ = 1) (d : Decay ν p q) {K : ℝ} {y : ℕ}
    (hy : y % 2 = 1) (hK : ∀ r : ℕ, KP ν * (r + 2 : ℕ) ^ 7 * p ^ r ≤ K * (1 - p)) (hK0 : 0 ≤ K) (k : ℕ) :
    ∀ r, 2 * r + 2 * k + 2 < L →
      ‖π (hop (edge C p q k (y + 2 * r + 3) + (-(q * ν)) • C (y + 2 * r + 2)) (C (y + 1))) ψ‖ ≤
        K / p ^ r * η + (p ^ 2) ^ k * 10 := by
  have h0 := h.nonneg
  --> h0 : 0 ≤ η
  have p0 := d.p0
  --> p0 : 0 < p
  have q1 : |q| ≤ 1 := by rw [abs_of_pos d.q0]; /-> ⊢ q ≤ 1 -/ exact d.q1.le
  induction k with
  | zero =>
    --> ⊢ ∀ (r : ℕ), 2 * r + 2 * 0 + 2 < L → ‖(π (hop (edge C p q 0 (y + 2 * r + 3) + -(q * ν) • C (y + 2 * r + 2)) (C (y + 1)))) ψ‖ ≤ K / p ^ r * η + (p ^ 2) ^ 0 * 10
    intro r _
    --> r : ℕ;  a✝ : 2 * r + 2 * 0 + 2 < L
    have b : |-(q * ν)| ≤ 1 * 4 := by rw [abs_neg, abs_mul]; have := h.nu; /-> this : |ν| ≤ 4  ⊢ |q| * |ν| ≤ 1 * 4 -/ gcongr
    refine ((Bd.hop (fun σ => (h.bd _ σ).add ((h.bd _ σ).smul b)) (h.bd _)).apply hψ.le).trans ?_
    --> ⊢ ((1 + 1 * 4 * 1) * 1 + (1 + 1 * 4 * 1) * 1) * 1 ≤ K / p ^ r * η + (p ^ 2) ^ 0 * 10
    norm_num; /-> ⊢ 0 ≤ K / p ^ r * η -/ positivity
  | succ k ih =>
    --> ih : ∀ (r : ℕ), 2 * r + 2 * k + 2 < L → ‖(π (hop (edge C p q k (y + 2 * r + 3) + -(q * ν) • C (y + 2 * r + 2)) (C (y + 1)))) ψ‖ ≤ K / p ^ r * η + (p ^ 2) ^ k * 10
    --> ⊢ ∀ (r : ℕ), 2 * r + 2 * (k + 1) + 2 < L → ‖(π (hop (edge C p q (k + 1) (y + 2 * r + 3) + -(q * ν) • C (y + 2 * r + 2)) (C (y + 1)))) ψ‖ ≤ K / p ^ r * η + (p ^ 2) ^ (k + 1) * 10
    intro r hr
    --> r : ℕ;  hr : 2 * r + 2 * (k + 1) + 2 < L
    have e : hop (edge C p q (k + 1) (y + 2 * r + 3) + (-(q * ν)) • C (y + 2 * r + 2)) (C (y + 1)) =
        q • move L C ν (y + 2 * (r + 1)) (y + 1) - p ^ 2 •
          hop (edge C p q k (y + 2 * (r + 1) + 3) + (-(q * ν)) • C (y + 2 * (r + 1) + 2)) (C (y + 1)) := by
      rw [move, overlap_far (by omega) (by omega), show y + 2 * (r + 1) = y + 2 * r + 2 by ring]
      --> ⊢ … = q • (hop (orb C (-ν) (y + 2 * r + 2)) (C (y + 1)) - 0 • 1) - p ^ 2 • hop (edge C p q k (y + 2 * r + 2 + 3) + -(q * ν) • C (y + 2 * r + 2 + 2)) (C (y + 1))
      generalize y + 2 * r = z
      --> z : ℕ
      --> ⊢ hop (edge C p q (k + 1) (z + 3) + -(q * ν) • C (z + 2)) (C (y + 1)) = q • (hop (orb C (-ν) (z + 2)) (C (y + 1)) - 0 • 1) - p ^ 2 • hop (edge C p q k (z + 2 + 3) + -(q * ν) • C (z + 2 + 2)) (C (y + 1))
      simp only [edge, orb, hop, Pi.add_apply, Pi.smul_apply, star_add, star_smul, star_trivial, add_mul,
        smul_mul_assoc, Nat.add_assoc, Nat.reduceAdd]
      have := d.norm; have := d.rel
      --> this✝ : q ^ 2 = 1 - p ^ 2;  this : p = ν * q ^ 2  ⊢ (long)
      match_scalars <;> grind
    rw [e]
    --> ⊢ ‖(π (q • move L C ν (y + 2 * (r + 1)) (y + 1) - p ^ 2 • hop (edge C p q k (y + 2 * (r + 1) + 3) + -(q * ν) • C (y + 2 * (r + 1) + 2)) (C (y + 1)))) ψ‖ ≤ …
    refine (small_sub (small_smul q1 (h.poincare d.ne (Nat.lt_succ_self _) hy))
      (small_smul (abs_sq p).le (ih (r + 1) (by omega)))).trans ?_
    --> ⊢ 1 * (KP ν * ↑(r + 1).succ ^ 7 * η) + p ^ 2 * (K / p ^ (r + 1) * η + (p ^ 2) ^ k * 10) ≤ …
    have := mul_le_mul_of_nonneg_right ((le_div_iff₀ (by positivity)).2 (hK r)) h0
    --> this : KP ν * ↑(r + 2) ^ 7 * η ≤ K * (1 - p) / p ^ r * η
    rw [one_mul]
    --> ⊢ KP ν * ↑(r + 1).succ ^ 7 * η + … ≤ …
    refine (add_le_add this le_rfl).trans (le_of_eq ?_)
    --> ⊢ K * (1 - p) / p ^ r * η + … = …
    field_simp; /-> ⊢ K * (1 - p) * η * p ^ (r + 1) + p ^ 2 * p ^ r * (K * η + p ^ (r + 1) * (p ^ 2) ^ k * 10) = p ^ (r + 1) * (K * η + p ^ r * 10 * (p ^ 2) ^ (k + 1)) -/ ring

/-- A local stand-in for the occupation of the edge mode. -/
def standIn (C : ℕ → Fin 2 → A) (ν : ℝ) (x : ℕ) : A := hop (C x + (-ν) • C (x + 1)) (C x)

lemma exists_tail (d : Decay ν p q) : ∃ K : ℝ, 0 ≤ K ∧ ∀ r : ℕ, KP ν * (r + 2 : ℕ) ^ 7 * p ^ r ≤ K * (1 - p) := by
  obtain ⟨B, hB⟩ := (tendsto_pow_const_mul_const_pow_of_lt_one 7 d.p0.le d.p1).bddAbove_range
  --> B : ℝ;  hB : B ∈ upperBounds (Set.range fun n => ↑n ^ 7 * p ^ n)
  have p0 := d.p0
  --> p0 : 0 < p
  have p1 := sub_pos.2 d.p1
  --> p1 : 0 < 1 - p
  have := @one_le_KP ν
  --> this : 1 ≤ KP ν
  refine ⟨KP ν * |B| / p ^ 2 / (1 - p), by positivity, fun r => ?_⟩
  --> r : ℕ  ⊢ KP ν * ↑(r + 2) ^ 7 * p ^ r ≤ KP ν * |B| / p ^ 2 / (1 - p) * (1 - p)
  have b : ((r + 2 : ℕ) : ℝ) ^ 7 * p ^ (r + 2) ≤ |B| := (hB ⟨r + 2, rfl⟩).trans (le_abs_self _)
  rw [div_mul_cancel₀ _ p1.ne', le_div_iff₀ (by positivity), mul_assoc, mul_assoc, ← pow_add]
  --> ⊢ KP ν * (↑(r + 2) ^ 7 * p ^ (r + 2)) ≤ KP ν * |B|
  gcongr

def KT (p q K : ℝ) : ℝ := 2 * (p / q) + 2 * (1 + q⁻¹) + p ^ 2 / q * (K + 10)

lemma Near.tail (h : Near π L C ν ψ η) (hψ : ‖ψ‖ = 1) (d : Decay ν p q) {K : ℝ} {y k : ℕ}
    (hy : y % 2 = 1) (hK : ∀ r : ℕ, KP ν * (r + 2 : ℕ) ^ 7 * p ^ r ≤ K * (1 - p)) (hK0 : 0 ≤ K)
    (hk : y + 2 * k + 3 < L) (hη : (p ^ 2) ^ k ≤ η) :
    ‖π (hop (edge C p q (k + 1) (y + 1)) (edge C p q (k + 1) (y + 1)) - standIn C ν (y + 1)) ψ‖ ≤
      KT p q K * η := by
  have p0 := d.p0
  --> p0 : 0 < p
  have q0 := d.q0
  --> q0 : 0 < q
  have a σ := small_mul ((edge_unit h.car d (k + 1) (y + 1) (by omega)).bd σ).star
    (h.tail_upper hψ d σ (k + 1) (y + 1) (by omega))
  --> a : ∀ (σ : Fin 2), ‖(π (star (edge C p q (k + 1) (y + 1) σ) * (edge C p q (k + 1) (y + 1) σ - q⁻¹ • C (y + 1) σ))) ψ‖ ≤ 1 * (p / q * η + (p ^ 2) ^ (k + 1) * (1 + q⁻¹))
  have b := small_sub (small_add (a 0) (a 1)) (small_smul (abs_of_pos (a := p ^ 2 / q) (by positivity)).le
    (h.tail_lower hψ d hy hK hK0 k 0 (by omega)))
  have hη' : (p ^ 2) ^ (k + 1) ≤ η :=
    (pow_le_pow_of_le_one (by positivity) (by nlinarith [d.p1]) k.le_succ).trans hη
  refine le_trans (le_of_eq ?_) (b.trans ?_)
  --> ⊢ … = ‖(π (star (edge C p q (k + 1) (y + 1) 0) * (edge C p q (k + 1) (y + 1) 0 - q⁻¹ • C (y + 1) 0) + star (edge C p q (k + 1) (y + 1) 1) * (edge C p q (k + 1) (y + 1) 1 - q⁻¹ • C (y + 1) 1) - (p ^ 2 / q) • hop (edge C p q k (y + 2 * 0 + 3) + -(q * ν) • C (y + 2 * 0 + 2)) (C (y + 1)))) ψ‖
  · congr 3
    --> ⊢ … - standIn C ν (y + 1) = … - …
    have e σ : star (edge C p q (k + 1) (y + 1) σ) * C (y + 1) σ = _ := congrArg (star · * C (y + 1) σ)
      (show edge C p q (k + 1) (y + 1) σ = q • C (y + 1) σ + (-(q * p)) • C (y + 2) σ +
        (-p ^ 2) • edge C p q k (y + 3) σ from rfl)
    --> e : ∀ (σ : Fin 2), star (edge C p q (k + 1) (y + 1) σ) * C (y + 1) σ = star (q • C (y + 1) σ + -(q * p) • C (y + 2) σ + -p ^ 2 • edge C p q k (y + 3) σ) * C (y + 1) σ
    simp only [standIn, hop, mul_sub, mul_smul_comm, e, Pi.add_apply, Pi.smul_apply, star_add, star_smul,
      star_trivial, add_mul, smul_mul_assoc, Nat.add_assoc, Nat.reduceAdd, Nat.reduceMul]
    have := d.norm; have := d.rel
    --> this✝ : q ^ 2 = 1 - p ^ 2;  this : p = ν * q ^ 2  ⊢ (long)
    clear a b e hK
    match_scalars <;> field_simp <;> grind
  --> ⊢ 1 * (p / q * η + (p ^ 2) ^ (k + 1) * (1 + q⁻¹)) + 1 * (p / q * η + (p ^ 2) ^ (k + 1) * (1 + q⁻¹)) + p ^ 2 / q * (K / p ^ 0 * η + (p ^ 2) ^ k * 10) ≤ KT p q K * η
  · grw [hη', hη]
    --> ⊢ 1 * (p / q * η + η * (1 + q⁻¹)) + 1 * (p / q * η + η * (1 + q⁻¹)) + p ^ 2 / q * (K / p ^ 0 * η + η * 10) ≤ KT p q K * η
    exact le_of_eq (by unfold KT; /-> ⊢ … = (2 * (p / q) + 2 * (1 + q⁻¹) + p ^ 2 / q * (K + 10)) * η -/ ring)

/-- A highest-weight state that isn't polarised has defects. -/
lemma Near.gap (h : Near π L C ν ψ η) (hν : ν ≠ 0) (hL : L % 2 = 0) (per : ∀ x, C (x + L) = C x)
    (top : π (spin C L 0 1) ψ = 0) (down : 1 ≤ ex π ψ (spin C L 1 1)) :
    1 ≤ (100 * KP ν * (1 + |ν|⁻¹)) ^ 2 * L ^ 17 * η ^ 2 := by
  have h0 := h.nonneg
  --> h0 : 0 ≤ η
  have hb := h.big
  --> hb : 5 ≤ L
  set B := KP ν * L ^ 7 * η with hB
  have B1 : η ≤ B := le_mul_of_one_le_left h0 (one_le_mul_of_one_le_of_one_le one_le_KP
    (one_le_pow₀ (by exact_mod_cast (by omega : 1 ≤ L))))
  have ev x k (hx : x % 2 = 1) (hk : k % 2 = 1) (h1 : k ≤ x) (h2 : x < k + 2 * L) :
      ‖π (move L C ν x (k + 1)) ψ‖ ≤ B := by
    have := h.poincare hν (r := (x - k) / 2) (R := L) (by omega) hk
    --> this : ‖(π (move L C ν (k + 2 * ((x - k) / 2)) (k + 1))) ψ‖ ≤ KP ν * ↑L ^ 7 * η
    rwa [show k + 2 * ((x - k) / 2) = x by omega] at this
  have mv x y (hx : x % 2 = 1) (h1 : y + 1 ≤ x) (h2 : x < y + 2 * L) : ‖π (move L C ν x (y + 1)) ψ‖ ≤ 70 * B := by
    by_cases hy : y % 2 = 1
    --> hy : y % 2 = 1
    · linarith [ev x y hx hy (by omega) h2]
    --> hy : ¬y % 2 = 1
    · linarith [h.chain (by omega) (ev x (y + 1) hx (by omega) h1 (by omega)) (h.left (y + 1) (by omega))]
  have p0 : 0 < |ν| := abs_pos.2 hν
  have B0 : 0 ≤ B := h0.trans B1
  have pr x y (h1 : y + 1 ≤ x) (h2 : x + 1 < y + 2 * L) :
      ‖π (pair (C (x + 1)) (C (y + 1))) ψ‖ ≤ 100 * B * (1 + |ν|⁻¹) := by
    have k z (hz : z % 2 = 1) (h3 : x ≤ z) (h4 : z ≤ x + 1) :
        |overlap L (-ν) z (x + 1)| * ‖π (pair (C (x + 1)) (C (y + 1))) ψ‖ ≤ 100 * B := by
      have e : C (x + 1) 0 * C (x + 1) 1 * move L C ν z (y + 1) - move L C ν z (y + 1) * (C (x + 1) 0 * C (x + 1) 1)
          = overlap L (-ν) z (x + 1) • pair (C (x + 1)) (C (y + 1)) := by
        simp only [move, mul_sub, sub_mul, pair_hop (h.car.orb _ _ _).symm (h.car _ _), smul_mul_assoc,
          mul_smul_comm, one_mul, mul_one]
        --> ⊢ hop (orb C (-ν) z) (C (y + 1)) * (C (x + 1) 0 * C (x + 1) 1) + … - overlap L (-ν) z (y + 1) • (C (x + 1) 0 * C (x + 1) 1) - (hop (orb C (-ν) z) (C (y + 1)) * (C (x + 1) 0 * C (x + 1) 1) - overlap L (-ν) z (y + 1) • (C (x + 1) 0 * C (x + 1) 1)) = overlap L (-ν) z (x + 1) • pair (C (x + 1)) (C (y + 1))
        module
      have := small_sub (small_mul ((h.bd (x + 1) 0).mul (h.bd (x + 1) 1)) (mv z y hz (by omega) (by omega)))
        (small_mul (h.bd_move z (y + 1)) (h.double x))
      --> this : ‖(π (C (x + 1) 0 * C (x + 1) 1 * move L C ν z (y + 1) - move L C ν z (y + 1) * (C (x + 1) 0 * C (x + 1) 1))) ψ‖ ≤ 1 * 1 * (70 * B) + 30 * η
      rw [e] at this
      --> this : ‖(π (overlap L (-ν) z (x + 1) • pair (C (x + 1)) (C (y + 1)))) ψ‖ ≤ 1 * 1 * (70 * B) + 30 * η
      simp [norm_smul] at this
      --> this : |overlap L (-ν) z (x + 1)| * ‖(π (pair (C (x + 1)) (C (y + 1)))) ψ‖ ≤ 70 * B + 30 * η
      linarith
    have i0 : 0 ≤ B * |ν|⁻¹ := by positivity
    by_cases hx : x % 2 = 1
    --> hx : x % 2 = 1
    · have := k x hx le_rfl (by omega)
      --> this : |overlap L (-ν) x (x + 1)| * ‖(π (pair (C (x + 1)) (C (y + 1)))) ψ‖ ≤ 100 * B
      rw [overlap_mid hb, abs_one] at this
      --> this : 1 * ‖(π (pair (C (x + 1)) (C (y + 1)))) ψ‖ ≤ 100 * B
      linarith
    --> hx : ¬x % 2 = 1
    · have := k (x + 1) (by omega) (by omega) le_rfl
      --> this : |overlap L (-ν) (x + 1) (x + 1)| * ‖(π (pair (C (x + 1)) (C (y + 1)))) ψ‖ ≤ 100 * B
      rw [overlap_left hb, abs_neg, ← le_inv_mul_iff₀ p0] at this
      --> this : ‖(π (pair (C (x + 1)) (C (y + 1)))) ψ‖ ≤ |ν|⁻¹ * (100 * B)
      linarith
  have pr' x y (hx : x < L) (hy : y < L) : ‖π (pair (C x) (C y)) ψ‖ ≤ 100 * B * (1 + |ν|⁻¹) := by
    by_cases c : y < x
    --> c : y < x
    · have := pr (x + L - 1) (y + L - 1) (by omega) (by omega)
      --> this : ‖(π (pair (C (x + L - 1 + 1)) (C (y + L - 1 + 1)))) ψ‖ ≤ 100 * B * (1 + |ν|⁻¹)
      rwa [Nat.sub_add_cancel (by omega), Nat.sub_add_cancel (by omega), per, per] at this
    --> c : ¬y < x
    · have := pr (x + L + L - 1) (y + L - 1) (by omega) (by omega)
      --> this : ‖(π (pair (C (x + L + L - 1 + 1)) (C (y + L - 1 + 1)))) ψ‖ ≤ 100 * B * (1 + |ν|⁻¹)
      rwa [Nat.sub_add_cancel (by omega), Nat.sub_add_cancel (by omega), per, per, per] at this
  have each y (hy : y < L) : ‖π (C y 1) ψ‖ ≤ L * (100 * B * (1 + |ν|⁻¹)) := by
    have e : ∑ x ∈ range L, star (C x 0) * pair (C x) (C y) =
        spin C L 0 0 * C y 1 + C y 1 - C y 0 * spin C L 0 1 := by
      have : ∑ x ∈ range L, kd L y x • C x 1 = C y 1 := by
        rw [sum_eq_single_of_mem y (mem_range.2 hy), kd_self, one_smul]
        --> ⊢ ∀ b ∈ range L, b ≠ y → kd L y b • C b 1 = 0
        intro x hx n
        --> x : ℕ;  hx : x ∈ range L;  n : x ≠ y  ⊢ kd L y x • C x 1 = 0
        rw [kd_ne n.symm (by omega) (by grind), zero_smul]
      nth_rw 2 [← this]
      --> ⊢ … = spin C L 0 0 * C y 1 + ∑ x ∈ range L, kd L y x • C x 1 - C y 0 * spin C L 0 1
      simp only [spin, sum_mul, mul_sum, ← sum_add_distrib, ← sum_sub_distrib]
      --> ⊢ … = ∑ x ∈ range L, (star (C x 0) * C x 0 * C y 1 + kd L y x • C x 1 - C y 0 * (star (C x 0) * C x 1))
      exact sum_congr rfl fun x _ => by normal_order [(h.car y x).cs', (h.car y x).cc 0 1]
    have n : ‖π (∑ x ∈ range L, star (C x 0) * pair (C x) (C y)) ψ‖ ≤ L * (100 * B * (1 + |ν|⁻¹)) := by
      rw [map_sum, _root_.sum_apply]
      --> ⊢ ‖∑ i ∈ range L, (π (star (C i 0) * pair (C i) (C y))) ψ‖ ≤ ↑L * (100 * B * (1 + |ν|⁻¹))
      exact (norm_sum_le_of_le _ fun x hx => small_mul (h.bd x 0).star (pr' x y (mem_range.1 hx) hy)).trans (by simp)
    simp only [e, map_sub, map_add, ContinuousLinearMap.sub_apply, ContinuousLinearMap.add_apply, act_mul, top,
      map_zero, sub_zero] at n
    --> n : ‖(π (spin C L 0 0)) ((π (C y 1)) ψ) + (π (C y 1)) ψ‖ ≤ ↑L * (100 * B * (1 + |ν|⁻¹))
    generalize π (C y 1) ψ = φ at *
    --> φ : H;  n : ‖(π (spin C L 0 0)) φ + φ‖ ≤ ↑L * (100 * B * (1 + |ν|⁻¹))
    --> ⊢ ‖φ‖ ≤ ↑L * (100 * B * (1 + |ν|⁻¹))
    have p : 0 ≤ ex π φ (spin C L 0 0) := by simp only [spin, map_sum, ex_sq]; /-> ⊢ 0 ≤ ∑ x ∈ range L, ‖(π (C x 0)) φ‖ ^ 2 -/ positivity
    refine le_trans (le_of_sq_le_sq ?_ (norm_nonneg _)) n
    --> ⊢ ‖φ‖ ^ 2 ≤ ‖(π (spin C L 0 0)) φ + φ‖ ^ 2
    rw [add_comm, norm_add_sq_real, ← ex_def]
    --> ⊢ ‖φ‖ ^ 2 ≤ ‖φ‖ ^ 2 + 2 * (ex π φ) (spin C L 0 0) + ‖(π (spin C L 0 0)) φ‖ ^ 2
    nlinarith [sq_nonneg ‖π (spin C L 0 0) φ‖]
  simp only [spin, map_sum, ex_sq] at down
  --> down : 1 ≤ ∑ x ∈ range L, ‖(π (C x 1)) ψ‖ ^ 2
  refine down.trans ((sum_le_sum fun y hy => pow_le_pow_left₀ (norm_nonneg _) (each y (mem_range.1 hy)) 2).trans ?_)
  --> ⊢ ∑ i ∈ range L, (↑L * (100 * B * (1 + |ν|⁻¹))) ^ 2 ≤ (100 * KP ν * (1 + |ν|⁻¹)) ^ 2 * ↑L ^ 17 * η ^ 2
  rw [sum_const, card_range, nsmul_eq_mul, hB]
  --> ⊢ ↑L * (↑L * (100 * (KP ν * ↑L ^ 7 * η) * (1 + |ν|⁻¹))) ^ 2 ≤ (100 * KP ν * (1 + |ν|⁻¹)) ^ 2 * ↑L ^ 17 * η ^ 2
  exact le_of_eq (by ring)

/-- An integer-valued observable is bounded by its square. -/
lemma integer_bound {u : Fin 2 → A} (h : Anti u u 1) (z : ℤ) (φ : H) :
    |ex π φ ((z : ℝ) • 1 + hop u u)| ≤ ‖π ((z : ℝ) • 1 + hop u u) φ‖ ^ 2 := by
  have e1 : (z : ℝ) • 1 + hop u u = ∑ s ∈ range 4, ((z : ℝ) + electrons s) • (star (Rs u s) * Rs u s) := by
    simp [sum_range_succ, Rs, rm, electrons]; /-> ⊢ ↑z • 1 + hop u u = ↑z • (u 0 * star (u 0) * (u 1 * star (u 1)) * (u 1 * star (u 1) * (u 0 * star (u 0)))) + (↑z + 1) • (u 0 * star (u 0) * star (u 1) * (u 1 * (u 0 * star (u 0)))) + (↑z + 1) • (star (u 0) * (u 1 * star (u 1)) * (u 1 * star (u 1) * u 0)) + (↑z + (1 + 1)) • (star (u 0) * star (u 1) * (u 1 * u 0)) -/ one_site h
  have e2 : star ((z : ℝ) • 1 + hop u u) * ((z : ℝ) • 1 + hop u u) =
      ∑ s ∈ range 4, ((z : ℝ) + electrons s) ^ 2 • (star (Rs u s) * Rs u s) := by
    simp [sum_range_succ, Rs, rm, electrons, star_hop]; /-> ⊢ (↑z • 1 + hop u u) * (↑z • 1 + hop u u) = ↑z ^ 2 • (u 0 * star (u 0) * (u 1 * star (u 1)) * (u 1 * star (u 1) * (u 0 * star (u 0)))) + (↑z + 1) ^ 2 • (u 0 * star (u 0) * star (u 1) * (u 1 * (u 0 * star (u 0)))) + (↑z + 1) ^ 2 • (star (u 0) * (u 1 * star (u 1)) * (u 1 * star (u 1) * u 0)) + (↑z + (1 + 1)) ^ 2 • (star (u 0) * star (u 1) * (u 1 * u 0)) -/ one_site h
  rw [← ex_sq, e2, e1]
  --> ⊢ |(ex π φ) (∑ s ∈ range 4, (↑z + ↑(electrons s)) • (star (Rs u s) * Rs u s))| ≤ (ex π φ) (∑ s ∈ range 4, (↑z + ↑(electrons s)) ^ 2 • (star (Rs u s) * Rs u s))
  simp only [map_sum, map_smul, ex_sq, smul_eq_mul]
  --> ⊢ |∑ x ∈ range 4, (↑z + ↑(electrons x)) * ‖(π (Rs u x)) φ‖ ^ 2| ≤ ∑ x ∈ range 4, (↑z + ↑(electrons x)) ^ 2 * ‖(π (Rs u x)) φ‖ ^ 2
  refine (abs_sum_le_sum_abs _ _).trans (sum_le_sum fun s _ => ?_)
  --> s : ℕ;  x✝ : s ∈ range 4
  --> ⊢ |(↑z + ↑(electrons s)) * ‖(π (Rs u s)) φ‖ ^ 2| ≤ (↑z + ↑(electrons s)) ^ 2 * ‖(π (Rs u s)) φ‖ ^ 2
  rw [abs_mul, abs_sq]
  --> ⊢ |↑z + ↑(electrons s)| * ‖(π (Rs u s)) φ‖ ^ 2 ≤ (↑z + ↑(electrons s)) ^ 2 * ‖(π (Rs u s)) φ‖ ^ 2
  gcongr
  --> ⊢ |↑z + ↑(electrons s)| ≤ (↑z + ↑(electrons s)) ^ 2
  have := Int.le_self_sq |z + electrons s|
  --> this : |z + ↑(electrons s)| ≤ |z + ↑(electrons s)| ^ 2
  rw [sq_abs] at this
  --> this : |z + ↑(electrons s)| ≤ (z + ↑(electrons s)) ^ 2
  exact_mod_cast this

lemma sequence_bound {ξ : ℕ → ℝ} {δ γ B : ℝ} {k : ℕ} (hδ : 0 ≤ δ) (hγ : 0 < γ) (hk : 0 < k)
    (hB : ∀ j ≤ 2 * k, |ξ j| ≤ B) (h : ∀ j < 2 * k, γ * (|ξ j| + δ) ≤ ξ j - ξ (j + 1)) :
    (1 + γ) ^ k * δ ≤ B + 2 * B / γ := by
  have d : δ ≤ 2 * B / γ := by
    rw [le_div_iff₀ hγ]
    --> ⊢ δ * γ ≤ 2 * B
    nlinarith [h 0 (by omega), abs_le.1 (hB 0 (by omega)), abs_le.1 (hB 1 (by omega)), abs_nonneg (ξ 0)]
  rcases le_total (ξ k) 0 with c | c
  --> c : ξ k ≤ 0
  · have : ∀ i ≤ k, (1 + γ) ^ i * δ ≤ δ - ξ (k + i) := by
      intro i
      --> i : ℕ  ⊢ i ≤ k → (1 + γ) ^ i * δ ≤ δ - ξ (k + i)
      induction i with
      --> ⊢ 0 ≤ k → (1 + γ) ^ 0 * δ ≤ δ - ξ (k + 0)
      | zero => simpa
      | succ i ih =>
        --> ih : i ≤ k → (1 + γ) ^ i * δ ≤ δ - ξ (k + i)
        --> ⊢ i + 1 ≤ k → (1 + γ) ^ (i + 1) * δ ≤ δ - ξ (k + (i + 1))
        intro hi
        --> hi : i + 1 ≤ k
        rw [pow_succ, ← add_assoc]
        --> ⊢ (1 + γ) ^ i * (1 + γ) * δ ≤ δ - ξ (k + i + 1)
        nlinarith [ih (by omega), h (k + i) (by omega), neg_abs_le (ξ (k + i))]
    linarith [this k le_rfl, (abs_le.1 (hB (k + k) (by omega))).1]
  --> c : 0 ≤ ξ k
  · have : ∀ i j, i + j = k → (1 + γ) ^ i * δ ≤ δ + ξ j := by
      intro i
      --> i : ℕ  ⊢ ∀ (j : ℕ), i + j = k → (1 + γ) ^ i * δ ≤ δ + ξ j
      induction i with
      --> ⊢ ∀ (j : ℕ), 0 + j = k → (1 + γ) ^ 0 * δ ≤ δ + ξ j
      | zero => simpa
      | succ i ih =>
        --> ih : ∀ (j : ℕ), i + j = k → (1 + γ) ^ i * δ ≤ δ + ξ j
        --> ⊢ ∀ (j : ℕ), i + 1 + j = k → (1 + γ) ^ (i + 1) * δ ≤ δ + ξ j
        intro j hj
        --> j : ℕ;  hj : i + 1 + j = k
        have a := h j (by omega)
        --> a : γ * (|ξ j| + δ) ≤ ξ j - ξ (j + 1)
        have b : ξ (j + 1) ≤ ξ j := by nlinarith [abs_nonneg (ξ j)]
        rw [pow_succ]
        --> ⊢ (1 + γ) ^ i * (1 + γ) * δ ≤ δ + ξ j
        nlinarith [ih (j + 1) (by omega), le_abs_self (ξ j)]
    linarith [this k 0 rfl, (abs_le.1 (hB 0 (by omega))).2]

end Tasaki
end

/-! ## Running a quantum channel along the chain -/
noncomputable section
namespace Tasaki
variable {A : Type} [Ring A] [StarRing A] [Algebra ℝ A] [StarModule ℝ A]
variable {H : Type} [NormedAddCommGroup H] [InnerProductSpace ℝ H] [FiniteDimensional ℝ H]

abbrev Mat := ℕ → ℕ → ℝ
def bf (n : ℕ) (Y : Mat) (u v : ℕ → H) : ℝ := ∑ i ∈ range n, ∑ j ∈ range n, Y i j * ⟪u i, v j⟫
def app (n : ℕ) (K : Mat) (v : ℕ → H) (a : ℕ) : H := ∑ i ∈ range n, K a i • v i
def Psd (n : ℕ) (Y : Mat) : Prop := ∀ v : ℕ → ℝ, 0 ≤ bf n Y v v

section
variable {n : ℕ} {Y Z : Mat} {u v : ℕ → H}
lemma bf_real (u v : ℕ → ℝ) : bf n Y u v = ∑ i ∈ range n, ∑ j ∈ range n, u i * Y i j * v j :=
  sum_congr rfl fun i _ => sum_congr rfl fun j _ => by simp only [Real.inner_apply]; /-> ⊢ Y i j * (u i * v j) = u i * Y i j * v j -/ ring
lemma bf_add : bf n (Y + Z) u v = bf n Y u v + bf n Z u v := by simp [bf, add_mul, sum_add_distrib]
lemma bf_sub : bf n (Y - Z) u v = bf n Y u v - bf n Z u v := by simp [bf, sub_mul]
lemma bf_smul (t : ℝ) : bf n (t • Y) u v = t * bf n Y u v := by simp [bf, mul_sum, mul_assoc]
lemma bf_sum {ι : Type} (s : Finset ι) (Y : ι → Mat) : bf n (∑ e ∈ s, Y e) u v = ∑ e ∈ s, bf n (Y e) u v := by
  classical
  induction s using Finset.induction_on with
  --> ⊢ bf n (∑ e ∈ ∅, Y e) u v = ∑ e ∈ ∅, bf n (Y e) u v
  | empty => simp [bf]
  --> a : ι;  h : a ∉ s;  ih : bf n (∑ e ∈ s, Y e) u v = ∑ e ∈ s, bf n (Y e) u v
  --> ⊢ bf n (∑ e ∈ insert a s, Y e) u v = ∑ e ∈ insert a s, bf n (Y e) u v
  | insert a s h ih => rw [sum_insert h, sum_insert h, bf_add, ih]
lemma bf_congr (h : ∀ i < n, ∀ j < n, Y i j = Z i j) : bf n Y u v = bf n Z u v :=
  sum_congr rfl fun i hi => sum_congr rfl fun j hj => by rw [h i (mem_range.1 hi) j (mem_range.1 hj)]
lemma bf_congr_vec {u' v'} (h : ∀ i < n, u i = u' i) (h' : ∀ i < n, v i = v' i) : bf n Y u v = bf n Y u' v' :=
  sum_congr rfl fun i hi => sum_congr rfl fun j hj => by rw [h i (mem_range.1 hi), h' j (mem_range.1 hj)]
lemma Psd.lift (h : Psd n Y) (v : ℕ → H) : 0 ≤ bf n Y v v := by
  let b := stdOrthonormalBasis ℝ H
  refine (sum_nonneg fun α (_ : α ∈ univ) => h fun i => ⟪b α, v i⟫).trans (le_of_eq ?_)
  --> ⊢ (∑ i, bf n Y (fun i_1 => ⟪b i, v i_1⟫) fun i_1 => ⟪b i, v i_1⟫) = bf n Y v v
  simp only [bf_real]
  --> ⊢ ∑ x, ∑ i ∈ range n, ∑ j ∈ range n, ⟪b x, v i⟫ * Y i j * ⟪b x, v j⟫ = bf n Y v v
  rw [sum_comm]; refine sum_congr rfl fun i _ => ?_
  --> i : ℕ;  x✝ : i ∈ range n
  --> ⊢ ∑ x, ∑ j ∈ range n, ⟪b x, v i⟫ * Y i j * ⟪b x, v j⟫ = ∑ j ∈ range n, Y i j * ⟪v i, v j⟫
  rw [sum_comm]; refine sum_congr rfl fun j _ => ?_
  --> j : ℕ;  x✝ : j ∈ range n  ⊢ ∑ x, ⟪b x, v i⟫ * Y i j * ⟪b x, v j⟫ = Y i j * ⟪v i, v j⟫
  rw [← b.sum_inner_mul_inner, mul_sum]
  --> ⊢ ∑ x, ⟪b x, v i⟫ * Y i j * ⟪b x, v j⟫ = ∑ i_1, Y i j * (⟪v i, b i_1⟫ * ⟪b i_1, v j⟫)
  exact sum_congr rfl fun α _ => by rw [real_inner_comm (v i)]; /-> α : Fin (Module.finrank ℝ H);  x✝ : α ∈ univ  ⊢ ⟪v i, b α⟫ * Y i j * ⟪b α, v j⟫ = Y i j * (⟪v i, b α⟫ * ⟪b α, v j⟫) -/ ring
def conj (k : ℕ) (K Y : Mat) : Mat := fun i j => ∑ a ∈ range k, K a i * ∑ b ∈ range k, K b j * Y a b
lemma bf_app (k) (K : Mat) : bf k Y (app n K u) (app n K v) = bf n (conj k K Y) u v := by
  simp only [bf, app, conj, sum_inner]
  --> ⊢ ∑ x ∈ range k, ∑ x_1 ∈ range k, Y x x_1 * ∑ i ∈ range n, ⟪K x i • u i, ∑ i ∈ range n, K x_1 i • v i⟫ = ∑ i ∈ range n, ∑ j ∈ range n, (∑ a ∈ range k, K a i * ∑ b ∈ range k, K b j * Y a b) * ⟪u i, v j⟫
  simp only [inner_sum, real_inner_smul_left, real_inner_smul_right, mul_sum, sum_mul]
  --> ⊢ ∑ x ∈ range k, ∑ x_1 ∈ range k, ∑ x_2 ∈ range n, ∑ i ∈ range n, Y x x_1 * (K x_1 i * (K x x_2 * ⟪u x_2, v i⟫)) = ∑ x ∈ range n, ∑ x_1 ∈ range n, ∑ x_2 ∈ range k, ∑ i ∈ range k, K x_2 x * (K i x_1 * Y x_2 i) * ⟪u x, v x_1⟫
  rw [sum_comm_cycle]; refine sum_congr rfl fun i _ => ?_
  --> i : ℕ;  x✝ : i ∈ range n
  --> ⊢ ∑ x ∈ range k, ∑ y ∈ range k, ∑ i_1 ∈ range n, Y x y * (K y i_1 * (K x i * ⟪u i, v i_1⟫)) = ∑ x ∈ range n, ∑ x_1 ∈ range k, ∑ i_1 ∈ range k, K x_1 i * (K i_1 x * Y x_1 i_1) * ⟪u i, v x⟫
  rw [sum_comm_cycle]
  --> ⊢ ∑ z ∈ range n, ∑ x ∈ range k, ∑ y ∈ range k, Y x y * (K y z * (K x i * ⟪u i, v z⟫)) = …
  exact sum_congr rfl fun j _ => sum_congr rfl fun a _ => sum_congr rfl fun b _ => by ring
def diag (d : ℕ → ℝ) : Mat := fun i j => if i = j then d i else 0
lemma bf_diag (d) : bf n (diag d) u v = ∑ i ∈ range n, d i * ⟪u i, v i⟫ :=
  sum_congr rfl fun i hi => by simp [diag, mem_range.1 hi]
def size (n : ℕ) (Y : Mat) : ℝ := ∑ i ∈ range n, ∑ j ∈ range n, |Y i j|
lemma size_nonneg : 0 ≤ size n Y := by unfold size; /-> ⊢ 0 ≤ ∑ i ∈ range n, ∑ j ∈ range n, |Y i j| -/ positivity
lemma bf_bound {B : ℝ} (h : ∀ i < n, ‖v i‖ ^ 2 ≤ B) : |bf n Y v v| ≤ size n Y * B := by
  simp only [size, sum_mul]
  --> ⊢ |bf n Y v v| ≤ ∑ x ∈ range n, ∑ i ∈ range n, |Y x i| * B
  refine (abs_sum_le_sum_abs _ _).trans (sum_le_sum fun i hi => ?_)
  --> i : ℕ;  hi : i ∈ range n  ⊢ |∑ j ∈ range n, Y i j * ⟪v i, v j⟫| ≤ ∑ i_1 ∈ range n, |Y i i_1| * B
  refine (abs_sum_le_sum_abs _ _).trans (sum_le_sum fun j hj => ?_)
  --> j : ℕ;  hj : j ∈ range n  ⊢ |Y i j * ⟪v i, v j⟫| ≤ |Y i j| * B
  rw [abs_mul]; gcongr
  --> ⊢ |⟪v i, v j⟫| ≤ B
  nlinarith [abs_real_inner_le_norm (v i) (v j), h i (mem_range.1 hi), h j (mem_range.1 hj),
    sq_nonneg (‖v i‖ - ‖v j‖)]
end

/-- `Y m` acts on the last sites when the rest is in the state `m`. -/
def onSites (k : ℕ) (Γ : ℕ → ℝ) (Y : ℕ → Mat) : Mat :=
  fun i j => if i / k = j / k then Γ (i / k) * Y (i / k) (i % k) (j % k) else 0
/-- `X ⊗ 1`. -/
def pad (k : ℕ) (X : Mat) : Mat := fun i j => if i % k = j % k then X (i / k) (j / k) else 0

lemma divk {k s : ℕ} (m) (h : s < k) : (k * m + s) / k = m := by
  rw [Nat.mul_add_div (by omega), Nat.div_eq_of_lt h, add_zero]
lemma modk {k s : ℕ} (m) (h : s < k) : (k * m + s) % k = s := by rw [Nat.mul_add_mod, Nat.mod_eq_of_lt h]
lemma bf_eq (n Y) (u v : ℕ → H) : bf n Y u v = ∑ i ∈ range n, ⟪u i, app n Y v i⟫ := by
  simp [bf, app, inner_sum, real_inner_smul_right]
lemma app_pad {k : ℕ} (hk : 0 < k) (n X i) (v : ℕ → H) :
    app (k * n) (pad k X) v i = app n X (fun m => v (k * m + i % k)) (i / k) := by
  rw [app, sum_mul_range]
  --> ⊢ ∑ m ∈ range n, ∑ s ∈ range k, pad k X i (k * m + s) • v (k * m + s) = …
  refine sum_congr rfl fun m _ => ?_
  --> m : ℕ;  x✝ : m ∈ range n
  --> ⊢ ∑ s ∈ range k, pad k X i (k * m + s) • v (k * m + s) = X (i / k) m • (fun m => v (k * m + i % k)) m
  have := Nat.mod_lt i hk
  --> this : i % k < k
  rw [sum_eq_single_of_mem (i % k) (mem_range.2 this)]
  --> ⊢ pad k X i (k * m + i % k) • v (k * m + i % k) = X (i / k) m • (fun m => v (k * m + i % k)) m
  · simp only [pad, divk m this, modk m this, if_true]
  --> ⊢ ∀ b ∈ range k, b ≠ i % k → pad k X i (k * m + b) • v (k * m + b) = 0
  · intro s hs h
    --> s : ℕ;  hs : s ∈ range k;  h : s ≠ i % k  ⊢ pad k X i (k * m + s) • v (k * m + s) = 0
    simp only [pad, modk m (mem_range.1 hs), if_neg h.symm, zero_smul]
lemma bf_pad (k n X) (u v : ℕ → H) :
    bf (k * n) (pad k X) u v = ∑ t ∈ range k, bf n X (fun m => u (k * m + t)) (fun m => v (k * m + t)) := by
  simp only [bf_eq]
  --> ⊢ ∑ i ∈ range (k * n), ⟪u i, app (k * n) (pad k X) v i⟫ = ∑ x ∈ range k, ∑ i ∈ range n, ⟪u (k * i + x), app n X (fun m => v (k * m + x)) i⟫
  rw [sum_mul_range, sum_comm]
  --> ⊢ ∑ y ∈ range k, ∑ x ∈ range n, ⟪u (k * x + y), app (k * n) (pad k X) v (k * x + y)⟫ = …
  refine sum_congr rfl fun t ht => sum_congr rfl fun m _ => ?_
  --> t : ℕ;  ht : t ∈ range k;  m : ℕ;  x✝ : m ∈ range n
  --> ⊢ ⟪u (k * m + t), app (k * n) (pad k X) v (k * m + t)⟫ = ⟪u (k * m + t), app n X (fun m => v (k * m + t)) m⟫
  rw [mem_range] at ht
  --> ht : t < k
  rw [app_pad (by omega), divk m ht, modk m ht]
lemma bf_onSites (k n Γ Y) (u v : ℕ → H) : bf (k * n) (onSites k Γ Y) u v =
    ∑ m ∈ range n, Γ m * bf k (Y m) (fun S => u (k * m + S)) (fun S => v (k * m + S)) := by
  simp only [bf, sum_mul_range, mul_sum]
  --> ⊢ ∑ m ∈ range n, ∑ s ∈ range k, ∑ m_1 ∈ range n, ∑ s_1 ∈ range k, onSites k Γ Y (k * m + s) (k * m_1 + s_1) * ⟪u (k * m + s), v (k * m_1 + s_1)⟫ = ∑ x ∈ range n, ∑ x_1 ∈ range k, ∑ i ∈ range k, Γ x * (Y x x_1 i * ⟪u (k * x + x_1), v (k * x + i)⟫)
  refine sum_congr rfl fun m hm => sum_congr rfl fun S hS => ?_
  --> m : ℕ;  hm : m ∈ range n;  S : ℕ;  hS : S ∈ range k
  --> ⊢ ∑ m_1 ∈ range n, ∑ s ∈ range k, onSites k Γ Y (k * m + S) (k * m_1 + s) * ⟪u (k * m + S), v (k * m_1 + s)⟫ = ∑ i ∈ range k, Γ m * (Y m S i * ⟪u (k * m + S), v (k * m + i)⟫)
  rw [sum_comm]
  --> ⊢ ∑ y ∈ range k, ∑ x ∈ range n, onSites k Γ Y (k * m + S) (k * x + y) * ⟪u (k * m + S), v (k * x + y)⟫ = …
  refine sum_congr rfl fun T hT => ?_
  --> T : ℕ;  hT : T ∈ range k
  --> ⊢ ∑ x ∈ range n, onSites k Γ Y (k * m + S) (k * x + T) * ⟪u (k * m + S), v (k * x + T)⟫ = Γ m * (Y m S T * ⟪u (k * m + S), v (k * m + T)⟫)
  rw [mem_range] at *
  --> hm : m < n;  hS : S < k;  hT : T < k
  simp only [onSites, divk _ hS, divk _ hT, modk _ hS, modk _ hT]
  --> ⊢ ∑ x ∈ range n, (if m = x then Γ m * Y m S T else 0) * ⟪u (k * m + S), v (k * x + T)⟫ = …
  simp [hm, mul_assoc]

/-- One step of a trace-preserving channel from memory ⊗ site to memory, which has the metric `Γ`,
and a bound `G ≤ h + X ⊗ 1 − Λ*(X')` on memory ⊗ three sites. -/
structure Step (D D' : ℕ) (Γ Γ' : ℕ → ℝ) (h X X' G : Mat) where
  E : Finset (ℕ ⊕ ℕ)
  K : ℕ ⊕ ℕ → Mat
  trace : ∀ i < 4 * D, ∀ j < 4 * D, (∑ e ∈ E, conj D' (K e) (diag Γ')) i j = diag (fun i => Γ (i / 4)) i j
  le : Psd (64 * D) (onSites 64 Γ (fun _ => h) + pad 4 X - ∑ e ∈ E, conj (16 * D') (pad 16 (K e)) X' - G)

/-- `Y` is the matrix of `O` on any three sites of any ring. -/
def Represents (O : ∀ {A : Type} [Ring A] [StarRing A] [Algebra ℝ A], (ℕ → Fin 2 → A) → ℕ → A) (Y : Mat) : Prop :=
  ∀ {A : Type} [Ring A] [StarRing A] [Algebra ℝ A] [StarModule ℝ A] {L x : ℕ} {C : ℕ → Fin 2 → A},
    CAR L C → x + 3 ≤ L → Loc C x (O C x) Y
def Dominated (n : ℕ) (Y G : Mat) (c : ℝ) : Prop := ∀ v : ℕ → ℝ, |bf n Y v v| ≤ c * bf n G v v
lemma Dominated.lift {n Y G c} (h : Dominated n Y G c) (v : ℕ → H) : |bf n Y v v| ≤ c * bf n G v v := by
  have a : Psd n (c • G - Y) := fun v => by rw [bf_sub, bf_smul]; /-> v : ℕ → ℝ  ⊢ 0 ≤ c * bf n G v v - bf n Y v v -/ linarith [abs_le.1 (h v)]
  have b : Psd n (c • G + Y) := fun v => by rw [bf_add, bf_smul]; /-> v : ℕ → ℝ  ⊢ 0 ≤ c * bf n G v v + bf n Y v v -/ linarith [abs_le.1 (h v)]
  have a := a.lift v
  --> a : 0 ≤ bf n (c • G - Y) v v
  have b := b.lift v
  --> b : 0 ≤ bf n (c • G + Y) v v
  simp only [bf_sub, bf_add, bf_smul] at a b
  --> a : 0 ≤ c * bf n G v v - bf n Y v v;  b : 0 ≤ c * bf n G v v + bf n Y v v
  exact abs_le.2 ⟨by linarith, by linarith⟩

structure Certificate (ν s U : ℝ) where
  D : ℕ → ℕ
  Γ : ℕ → ℕ → ℝ
  (h X G d Z : ℕ → Mat)
  (μ t c : ℝ)
  fill : ℕ → ℝ
  q : ℕ → ℤ
  c0 : 0 < c
  D0 : 0 < D 0
  Γ0 : ∀ m < D 0, 0 < Γ 0 m
  filling : fill 0 + fill 1 = 1
  step : ∀ l < 2, Step (D l) (D (1 - l)) (Γ l) (Γ (1 - l)) (h l) (X l) (X (1 - l)) (G l)
  h_rep : ∀ l < 2, Represents (fun C x => ham C ν s U l x - μ • (hop (C x) (C x) - fill l • 1)) (h l)
  d_rep : ∀ l < 2, Represents (fun C x => defect C ν l x + dbl (C (x + 1))) (d l)
  Z_rep : ∀ m, Represents (fun C x => star ((q m : ℝ) • 1 + standIn C ν x) * ((q m : ℝ) • 1 + standIn C ν x)) (Z m)
  d_le : ∀ l < 2, Dominated (64 * D l) (onSites 64 (Γ l) fun _ => d l) (G l) c
  Z_le : Dominated (64 * D 0) (onSites 64 (Γ 0) Z) (G 0) c
  X_le : Dominated (64 * D 0) (pad 4 (X 0) + onSites 64 (Γ 0) fun m S T => (μ * q m + t) * delta S T) (G 0) c

variable (π : A →⋆ₐ[ℝ] (H →L[ℝ] H)) {L : ℕ} (C : ℕ → Fin 2 → A)

/-- Moves site `x` from the ring into the index. -/
def grow (x : ℕ) (v : ℕ → H) (i : ℕ) : H := π (Rs (C x) (i % 4)) (v (i / 4))
def win2 (x : ℕ) (v : ℕ → H) := grow π C (x + 1) (grow π C x v)
def win3 (x : ℕ) (v : ℕ → H) := grow π C (x + 2) (win2 π C x v)
def observe (D : ℕ) (Γ : ℕ → ℝ) (O : ℕ → A) (v : ℕ → H) : ℝ := ∑ m ∈ range D, Γ m * ex π (v m) (O m)

variable {π C}
lemma Rs_inner (hC : CAR L C) (x) (φ ψ : H) : ∑ s ∈ range 4, ⟪π (Rs (C x) s) φ, π (Rs (C x) s) ψ⟫ = ⟪φ, ψ⟫ := by
  simp only [← inner_star_mul, ← inner_sum, ← _root_.sum_apply, ← map_sum, Rs_complete (hC.self x)]
  --> ⊢ ⟪φ, (π 1) ψ⟫ = ⟪φ, ψ⟫
  simp
lemma grow_apply {s} (hs : s < 4) (x m) (v : ℕ → H) : grow π C x v (4 * m + s) = π (Rs (C x) s) (v m) := by
  rw [grow, divk m hs, modk m hs]
lemma win3_pad (hC : CAR L C) (x D X) (v : ℕ → H) :
    bf (64 * D) (pad 4 X) (win3 π C x v) (win3 π C x v) = bf (16 * D) X (win2 π C x v) (win2 π C x v) := by
  rw [show 64 * D = 4 * (16 * D) by ring, bf_pad]
  --> ⊢ (∑ t ∈ range 4, bf (16 * D) X (fun m => win3 π C x v (4 * m + t)) fun m => win3 π C x v (4 * m + t)) = …
  simp only [bf]
  --> ⊢ ∑ t ∈ range 4, ∑ x_1 ∈ range (16 * D), ∑ x_2 ∈ range (16 * D), X x_1 x_2 * ⟪win3 π C x v (4 * x_1 + t), win3 π C x v (4 * x_2 + t)⟫ = ∑ i ∈ range (16 * D), ∑ j ∈ range (16 * D), X i j * ⟪win2 π C x v i, win2 π C x v j⟫
  rw [← sum_comm_cycle]
  --> ⊢ ∑ x_1 ∈ range (16 * D), ∑ y ∈ range (16 * D), ∑ z ∈ range 4, X x_1 y * ⟪win3 π C x v (4 * x_1 + z), win3 π C x v (4 * y + z)⟫ = …
  refine sum_congr rfl fun i _ => sum_congr rfl fun j _ => ?_
  --> i : ℕ;  x✝¹ : i ∈ range (16 * D);  j : ℕ;  x✝ : j ∈ range (16 * D)
  --> ⊢ ∑ z ∈ range 4, X i j * ⟪win3 π C x v (4 * i + z), win3 π C x v (4 * j + z)⟫ = …
  rw [← Rs_inner (π := π) hC (x + 2), mul_sum]
  --> ⊢ … = ∑ i_1 ∈ range 4, X i j * ⟪(π (Rs (C (x + 2)) i_1)) (win2 π C x v i), (π (Rs (C (x + 2)) i_1)) (win2 π C x v j)⟫
  exact sum_congr rfl fun s hs => by simp only [win3, grow_apply (mem_range.1 hs)]
lemma win3_onSites (hC : CAR L C) {x} {O : ℕ → A} {Y} (h : ∀ m, Loc C x (O m) (Y m)) (D Γ) (v : ℕ → H) :
    bf (64 * D) (onSites 64 Γ Y) (win3 π C x v) (win3 π C x v) = observe π D Γ O v := by
  rw [bf_onSites]
  --> ⊢ (∑ m ∈ range D, Γ m * bf 64 (Y m) (fun S => win3 π C x v (64 * m + S)) fun S => win3 π C x v (64 * m + S)) = observe π D Γ O v
  refine sum_congr rfl fun m _ => ?_
  --> m : ℕ;  x✝ : m ∈ range D  ⊢ (Γ m * …) = Γ m * (ex π (v m)) (O m)
  have e S (hS : S < 64) : win3 π C x v (64 * m + S) = π (R3 C x S) (v m) := by
    simp only [win3, win2, grow, R3, act_mul]
    --> ⊢ (π (Rs (C (x + 2)) ((64 * m + S) % 4))) ((π (Rs (C (x + 1)) ((64 * m + S) / 4 % 4))) ((π (Rs (C x) ((64 * m + S) / 4 / 4 % 4))) (v ((64 * m + S) / 4 / 4 / 4)))) = (π (Rs (C (x + 2)) (S % 4))) ((π (Rs (C (x + 1)) (S / 4 % 4))) ((π (Rs (C x) (S / 4 / 4))) (v m)))
    rw [show (64 * m + S) % 4 = S % 4 by omega, show (64 * m + S) / 4 % 4 = S / 4 % 4 by omega,
      show (64 * m + S) / 4 / 4 % 4 = S / 4 / 4 by omega, show (64 * m + S) / 4 / 4 / 4 = m by omega]
  rw [bf_congr_vec e e, ex_def, (h m).inner π hC]; /-> ⊢ (Γ m * bf 64 (Y m) (fun i => (π (R3 C x i)) (v m)) fun i => (π (R3 C x i)) (v m)) = Γ m * ∑ S ∈ range 64, ∑ T ∈ range 64, Y m S T * ⟪(π (R3 C x S)) (v m), (π (R3 C x T)) (v m)⟫ -/ rfl
lemma win2_app (x D K) (v : ℕ → H) : win2 π C x (app D K v) = app (16 * D) (pad 16 K) (win2 π C x v) := by
  ext j
  --> j : ℕ  ⊢ win2 π C x (app D K v) j = app (16 * D) (pad 16 K) (win2 π C x v) j
  rw [app_pad (by omega)]
  --> ⊢ win2 π C x (app D K v) j = app D K (fun m => win2 π C x v (16 * m + j % 16)) (j / 16)
  simp only [win2, grow, app, map_sum, map_smul]
  --> ⊢ ∑ x_1 ∈ range D, K (j / 4 / 4) x_1 • (π (Rs (C (x + 1)) (j % 4))) ((π (Rs (C x) (j / 4 % 4))) (v x_1)) = ∑ i ∈ range D, K (j / 16) i • (π (Rs (C (x + 1)) ((16 * i + j % 16) % 4))) ((π (Rs (C x) ((16 * i + j % 16) / 4 % 4))) (v ((16 * i + j % 16) / 4 / 4)))
  refine sum_congr rfl fun i _ => ?_
  --> i : ℕ;  x✝ : i ∈ range D
  --> ⊢ K (j / 4 / 4) i • (π (Rs (C (x + 1)) (j % 4))) ((π (Rs (C x) (j / 4 % 4))) (v i)) = …
  rw [show (16 * i + j % 16) % 4 = j % 4 by omega, show (16 * i + j % 16) / 4 % 4 = j / 4 % 4 by omega,
    show (16 * i + j % 16) / 4 / 4 = i by omega, show j / 4 / 4 = j / 16 by omega]

section
variable {D D' : ℕ} {Γ Γ' : ℕ → ℝ} {h X X' G : Mat} (S : Step D D' Γ Γ' h X X' G) {x : ℕ} {O : A}
lemma Step.observe_eq (hC : CAR L C) (hO : O ∈ future C (x + 1)) (v : ℕ → H) :
    ∑ e ∈ S.E, observe π D' Γ' (fun _ => O) (app (4 * D) (S.K e) (grow π C x v)) = observe π D Γ (fun _ => O) v := by
  have e K w : observe π D' Γ' (fun _ => O) (app (4 * D) K w) =
      bf (4 * D) (conj D' K (diag Γ')) w fun i => π O (w i) := by
    rw [← bf_app, bf_diag]
    --> ⊢ … = ∑ i ∈ range D', Γ' i * ⟪app (4 * D) K w i, app (4 * D) K (fun i => (π O) (w i)) i⟫
    simp only [observe, ex_def, app, map_sum, map_smul]
  --> e : ∀ (K : Mat) (w : ℕ → H), observe π D' Γ' (fun x => O) (app (4 * D) K w) = bf (4 * D) (conj D' K (diag Γ')) w fun i => (π O) (w i)
  simp only [e]
  --> ⊢ (∑ x_1 ∈ S.E, bf (4 * D) (conj D' (S.K x_1) (diag Γ')) (grow π C x v) fun i => (π O) (grow π C x v i)) = observe π D Γ (fun x => O) v
  rw [← bf_sum, bf_congr S.trace, bf_diag, sum_mul_range]
  --> ⊢ ∑ m ∈ range D, ∑ s ∈ range 4, Γ ((4 * m + s) / 4) * ⟪grow π C x v (4 * m + s), (π O) (grow π C x v (4 * m + s))⟫ = observe π D Γ (fun x => O) v
  refine sum_congr rfl fun m _ => ?_
  --> m : ℕ;  x✝ : m ∈ range D  ⊢ … = Γ m * (ex π (v m)) ((fun x => O) m)
  rw [ex_def, ← Rs_inner (π := π) hC x, mul_sum]
  --> ⊢ … = ∑ i ∈ range 4, Γ m * ⟪(π (Rs (C x) i)) (v m), (π (Rs (C x) i)) ((π ((fun x => O) m)) (v m))⟫
  refine sum_congr rfl fun s hs => ?_
  --> s : ℕ;  hs : s ∈ range 4
  --> ⊢ … = Γ m * ⟪(π (Rs (C x) s)) (v m), (π (Rs (C x) s)) ((π ((fun x => O) m)) (v m))⟫
  rw [mem_range] at hs
  --> hs : s < 4
  rw [grow_apply hs, divk m hs, ← act_mul, ← act_mul, (future_Rs hO x.lt_succ_self s).eq]

lemma Step.bound (hC : CAR L C) (hO : Loc C x O h) (v : ℕ → H) :
    bf (64 * D) G (win3 π C x v) (win3 π C x v) + ∑ e ∈ S.E, bf (16 * D') X'
      (win2 π C (x + 1) (app (4 * D) (S.K e) (grow π C x v))) (win2 π C (x + 1) (app (4 * D) (S.K e) (grow π C x v)))
    ≤ observe π D Γ (fun _ => O) v + bf (16 * D) X (win2 π C x v) (win2 π C x v) := by
  have := S.le.lift (win3 π C x v)
  --> this : 0 ≤ bf (64 * D) ((onSites 64 Γ fun x => h) + pad 4 X - ∑ e ∈ S.E, conj (16 * D') (pad 16 (S.K e)) X' - G) (win3 π C x v) (win3 π C x v)
  simp only [bf_sub, bf_add, bf_sum, win3_pad hC, win3_onSites hC fun _ => hO] at this
  --> this : 0 ≤ observe π D Γ (fun x => O) v + bf (16 * D) X (win2 π C x v) (win2 π C x v) - ∑ e ∈ S.E, bf (64 * D) (conj (16 * D') (pad 16 (S.K e)) X') (win3 π C x v) (win3 π C x v) - bf (64 * D) G (win3 π C x v) (win3 π C x v)
  have e : win2 π C (x + 1) (grow π C x v) = win3 π C x v := rfl
  simp only [win2_app, bf_app, show 16 * (4 * D) = 64 * D by ring, e]
  --> ⊢ … + ∑ x_1 ∈ S.E, bf (64 * D) (conj (16 * D') (pad 16 (S.K x_1)) X') (win3 π C x v) (win3 π C x v) ≤ …
  linarith
end

namespace Certificate
variable {ν s U : ℝ} (c : Certificate ν s U) (π C) (ψ : H)

/-- The sum of `f` over all histories of emission, after the channel has absorbed `x` sites. -/
def run : ℕ → ((ℕ → H) → ℝ) → ℝ
  | 0, f => (c.Γ 0 0)⁻¹ * f fun m => if m = 0 then ψ else 0
  | x + 1, f => run x fun v => ∑ e ∈ (c.step (x % 2) (x.mod_lt two_pos)).E,
      f (app (4 * c.D (x % 2)) ((c.step (x % 2) (x.mod_lt two_pos)).K e) (grow π C x v))

variable {π C ψ}
lemma run_add (x) : ∀ f g, c.run π C ψ x (fun v => f v + g v) = c.run π C ψ x f + c.run π C ψ x g := by
  induction x with
  --> ⊢ ∀ (f g : (ℕ → H) → ℝ), (run π C c ψ 0 fun v => f v + g v) = run π C c ψ 0 f + run π C c ψ 0 g
  | zero => simp [run, mul_add]
  --> ih : ∀ (f g : (ℕ → H) → ℝ), (run π C c ψ x fun v => f v + g v) = run π C c ψ x f + run π C c ψ x g
  --> ⊢ ∀ (f g : (ℕ → H) → ℝ), (run π C c ψ (x + 1) fun v => f v + g v) = run π C c ψ (x + 1) f + run π C c ψ (x + 1) g
  | succ x ih => simp [run, sum_add_distrib, ih]
lemma run_mul (t : ℝ) (x) : ∀ f, c.run π C ψ x (fun v => t * f v) = t * c.run π C ψ x f := by
  induction x with
  --> ⊢ ∀ (f : (ℕ → H) → ℝ), (run π C c ψ 0 fun v => t * f v) = t * run π C c ψ 0 f
  | zero => intro f; simp only [run]; /-> f : (ℕ → H) → ℝ  ⊢ (c.Γ 0 0)⁻¹ * (t * f fun m => if m = 0 then ψ else 0) = t * ((c.Γ 0 0)⁻¹ * f fun m => if m = 0 then ψ else 0) -/ ring
  --> ih : ∀ (f : (ℕ → H) → ℝ), (run π C c ψ x fun v => t * f v) = t * run π C c ψ x f
  --> ⊢ ∀ (f : (ℕ → H) → ℝ), (run π C c ψ (x + 1) fun v => t * f v) = t * run π C c ψ (x + 1) f
  | succ x ih => simp [run, ← mul_sum, ih]
lemma run_mono (x) : ∀ {f g}, (∀ v, f v ≤ g v) → c.run π C ψ x f ≤ c.run π C ψ x g := by
  induction x with
  --> ⊢ ∀ {f g : (ℕ → H) → ℝ}, (∀ (v : ℕ → H), f v ≤ g v) → run π C c ψ 0 f ≤ run π C c ψ 0 g
  | zero => exact fun h => mul_le_mul_of_nonneg_left (h _) (inv_pos.2 (c.Γ0 0 c.D0)).le
  --> ih : ∀ {f g : (ℕ → H) → ℝ}, (∀ (v : ℕ → H), f v ≤ g v) → run π C c ψ x f ≤ run π C c ψ x g
  --> ⊢ ∀ {f g : (ℕ → H) → ℝ}, (∀ (v : ℕ → H), f v ≤ g v) → run π C c ψ (x + 1) f ≤ run π C c ψ (x + 1) g
  | succ x ih => exact fun h => ih fun v => sum_le_sum fun e _ => h _
lemma run_abs (x) {f g} (h : ∀ v, |f v| ≤ g v) : |c.run π C ψ x f| ≤ c.run π C ψ x g := by
  refine abs_le.2 ⟨?_, c.run_mono x fun v => (abs_le.1 (h v)).2⟩
  --> ⊢ -run π C c ψ x g ≤ run π C c ψ x f
  rw [← neg_one_mul, ← run_mul]
  --> ⊢ (run π C c ψ x fun v => -1 * g v) ≤ run π C c ψ x f
  exact c.run_mono x fun v => by linarith [abs_le.1 (h v)]
lemma run_observe (hC : CAR L C) {O : A} {x} (h : O ∈ future C x) :
    c.run π C ψ x (observe π (c.D (x % 2)) (c.Γ (x % 2)) fun _ => O) = ex π ψ O := by
  induction x with
  | zero =>
    --> h : O ∈ future C 0  ⊢ run π C c ψ 0 (observe π (c.D (0 % 2)) (c.Γ (0 % 2)) fun x => O) = (ex π ψ) O
    rw [run, observe, sum_eq_single_of_mem 0 (mem_range.2 c.D0) (fun m _ h => by simp [h, ex_def])]
    --> ⊢ (c.Γ 0 0)⁻¹ * (c.Γ (0 % 2) 0 * (ex π (if 0 = 0 then ψ else 0)) O) = (ex π ψ) O
    simp [(c.Γ0 0 c.D0).ne']
  | succ x ih =>
    --> ih : O ∈ future C x → run π C c ψ x (observe π (c.D (x % 2)) (c.Γ (x % 2)) fun x => O) = (ex π ψ) O
    --> h : O ∈ future C (x + 1)
    --> ⊢ run π C c ψ (x + 1) (observe π (c.D ((x + 1) % 2)) (c.Γ ((x + 1) % 2)) fun x => O) = (ex π ψ) O
    simp only [run, show (x + 1) % 2 = 1 - x % 2 by omega, Step.observe_eq _ hC h]
    --> ⊢ (run π C c ψ x fun v => observe π (c.D (x % 2)) (c.Γ (x % 2)) (fun x => O) v) = (ex π ψ) O
    exact ih (future_mono h x.le_succ)

variable (π C ψ)
def value (x : ℕ) : ℝ := c.run π C ψ x fun v => bf (16 * c.D (x % 2)) (c.X (x % 2)) (win2 π C x v) (win2 π C x v)
def slack (x : ℕ) : ℝ := c.run π C ψ x fun v => bf (64 * c.D (x % 2)) (c.G (x % 2)) (win3 π C x v) (win3 π C x v)
def charge (x : ℕ) : ℝ := c.run π C ψ x (observe π (c.D 0) (c.Γ 0) fun m => (c.q m : ℝ) • 1)
def most : ℝ := size (64 * c.D 0) (pad 4 (c.X 0)) * ∑ m ∈ range (c.D 0), (c.Γ 0 m)⁻¹
variable {π C ψ} {x : ℕ}

lemma slack_le (hC : CAR L C) (hx : x + 3 ≤ L) : c.slack π C ψ x + c.value π C ψ (x + 1) ≤
    ex π ψ (ham C ν s U (x % 2) x - c.μ • (hop (C x) (C x) - c.fill (x % 2) • 1)) + c.value π C ψ x := by
  have r := c.h_rep _ (x.mod_lt two_pos) hC hx
  --> r : Loc C x ((fun {A} [Ring A] [StarRing A] [Algebra ℝ A] C x_1 => ham C ν s U (x % 2) x_1 - c.μ • (hop (C x_1) (C x_1) - c.fill (x % 2) • 1)) C x) (c.h (x % 2))
  rw [← c.run_observe hC r.mem, value, value, slack, run, ← run_add, ← run_add,
    show (x + 1) % 2 = 1 - x % 2 by omega]
  exact c.run_mono x fun v => Step.bound _ hC r v

lemma defect_le (hC : CAR L C) (hx : x + 3 ≤ L) :
    |ex π ψ (defect C ν (x % 2) x + dbl (C (x + 1)))| ≤ c.c * c.slack π C ψ x := by
  have r := c.d_rep _ (x.mod_lt two_pos) hC hx
  --> r : Loc C x ((fun {A} [Ring A] [StarRing A] [Algebra ℝ A] C x_1 => defect C ν (x % 2) x_1 + dbl (C (x_1 + 1))) C x) (c.d (x % 2))
  rw [← c.run_observe hC r.mem, slack, ← run_mul]
  --> ⊢ |run π C c ψ x (observe π (c.D (x % 2)) (c.Γ (x % 2)) fun x_1 => (fun {A} [Ring A] [StarRing A] [Algebra ℝ A] C x_2 => defect C ν (x % 2) x_2 + dbl (C (x_2 + 1))) C x)| ≤ run π C c ψ x fun v => c.c * bf (64 * c.D (x % 2)) (c.G (x % 2)) (win3 π C x v) (win3 π C x v)
  refine c.run_abs x fun v => ?_
  --> v : ℕ → H  ⊢ |observe π (c.D (x % 2)) (c.Γ (x % 2)) (fun x_1 => …) v| ≤ …
  rw [← win3_onSites hC fun _ => r]
  --> ⊢ |bf (64 * c.D (x % 2)) (onSites 64 (c.Γ (x % 2)) fun x_1 => c.d (x % 2)) (win3 π C x v) (win3 π C x v)| ≤ …
  exact (c.d_le _ (x.mod_lt two_pos)).lift _

lemma value_le (hC : CAR L C) (hx : x + 3 ≤ L) (he : x % 2 = 0) (hψ : ‖ψ‖ = 1) :
    |c.value π C ψ x + (c.μ * c.charge π C ψ x + c.t)| ≤ c.c * c.slack π C ψ x := by
  have one := c.run_observe (π := π) (ψ := ψ) hC (one_mem (future C x))
  --> one : run π C c ψ x (observe π (c.D (x % 2)) (c.Γ (x % 2)) fun x => 1) = (ex π ψ) 1
  rw [ex_one, hψ, one_pow] at one
  --> one : run π C c ψ x (observe π (c.D (x % 2)) (c.Γ (x % 2)) fun x => 1) = 1
  rw [← mul_one c.t, ← one, value, charge, slack, ← run_mul, ← run_mul, ← run_mul, ← run_add, ← run_add, he]
  --> ⊢ |run π C c ψ x fun v => bf (16 * c.D 0) (c.X 0) (win2 π C x v) (win2 π C x v) + (c.μ * observe π (c.D 0) (c.Γ 0) (fun m => ↑(c.q m) • 1) v + c.t * observe π (c.D 0) (c.Γ 0) (fun x => 1) v)| ≤ run π C c ψ x fun v => c.c * bf (64 * c.D 0) (c.G 0) (win3 π C x v) (win3 π C x v)
  refine c.run_abs x fun v => le_trans (le_of_eq ?_) (c.X_le.lift _)
  --> v : ℕ → H
  --> ⊢ |…| = |bf (64 * c.D 0) (pad 4 (c.X 0) + onSites 64 (c.Γ 0) fun m S T => (c.μ * ↑(c.q m) + c.t) * delta S T) (win3 π C x v) (win3 π C x v)|
  rw [bf_add, win3_pad hC, win3_onSites hC fun m => Loc.one.smul (c.μ * c.q m + c.t)]
  --> ⊢ … = |bf (16 * c.D 0) (c.X 0) (win2 π C x v) (win2 π C x v) + observe π (c.D 0) (c.Γ 0) (fun m => (c.μ * ↑(c.q m) + c.t) • 1) v|
  simp only [observe, map_smul, smul_eq_mul, mul_sum, ← sum_add_distrib]
  --> ⊢ |… + ∑ x ∈ range (c.D 0), (c.μ * (c.Γ 0 x * (↑(c.q x) * (ex π (v x)) 1)) + c.t * (c.Γ 0 x * (ex π (v x)) 1))| = |… + ∑ x ∈ range (c.D 0), c.Γ 0 x * ((c.μ * ↑(c.q x) + c.t) * (ex π (v x)) 1)|
  congr 2
  --> ⊢ ∑ x ∈ range (c.D 0), (c.μ * (c.Γ 0 x * (↑(c.q x) * (ex π (v x)) 1)) + c.t * (c.Γ 0 x * (ex π (v x)) 1)) = ∑ x ∈ range (c.D 0), c.Γ 0 x * ((c.μ * ↑(c.q x) + c.t) * (ex π (v x)) 1)
  exact sum_congr rfl fun m _ => by ring

lemma value_bounded (hC : CAR L C) (he : x % 2 = 0) (hψ : ‖ψ‖ = 1) : |c.value π C ψ x| ≤ c.most := by
  have one := c.run_observe (π := π) (ψ := ψ) hC (one_mem (future C x))
  --> one : run π C c ψ x (observe π (c.D (x % 2)) (c.Γ (x % 2)) fun x => 1) = (ex π ψ) 1
  rw [ex_one, hψ, one_pow] at one
  --> one : run π C c ψ x (observe π (c.D (x % 2)) (c.Γ (x % 2)) fun x => 1) = 1
  rw [← mul_one c.most, ← one, ← run_mul, value, he]
  --> ⊢ |run π C c ψ x fun v => bf (16 * c.D 0) (c.X 0) (win2 π C x v) (win2 π C x v)| ≤ run π C c ψ x fun v => c.most * observe π (c.D 0) (c.Γ 0) (fun x => 1) v
  refine c.run_abs x fun v => ?_
  --> v : ℕ → H
  --> ⊢ |bf (16 * c.D 0) (c.X 0) (win2 π C x v) (win2 π C x v)| ≤ c.most * observe π (c.D 0) (c.Γ 0) (fun x => 1) v
  rw [← win3_pad hC, most, mul_assoc, ← win3_onSites (x := x) hC fun _ => Loc.one, bf_onSites]
  --> ⊢ |bf (64 * c.D 0) (pad 4 (c.X 0)) (win3 π C x v) (win3 π C x v)| ≤ size (64 * c.D 0) (pad 4 (c.X 0)) * ((∑ m ∈ range (c.D 0), (c.Γ 0 m)⁻¹) * ∑ m ∈ range (c.D 0), c.Γ 0 m * bf 64 delta (fun S => win3 π C x v (64 * m + S)) fun S => win3 π C x v (64 * m + S))
  generalize win3 π C x v = w
  --> w : ℕ → H
  --> ⊢ |bf (64 * c.D 0) (pad 4 (c.X 0)) w w| ≤ size (64 * c.D 0) (pad 4 (c.X 0)) * ((∑ m ∈ range (c.D 0), (c.Γ 0 m)⁻¹) * ∑ m ∈ range (c.D 0), c.Γ 0 m * bf 64 delta (fun S => w (64 * m + S)) fun S => w (64 * m + S))
  refine bf_bound fun i hi => ?_
  --> i : ℕ;  hi : i < 64 * c.D 0  ⊢ ‖w i‖ ^ 2 ≤ (∑ m ∈ range (c.D 0), (c.Γ 0 m)⁻¹) * …
  have hm : i / 64 ∈ range (c.D 0) := mem_range.2 (by omega)
  have p m (h : m ∈ range (c.D 0)) := c.Γ0 m (mem_range.1 h)
  --> p : ∀ m ∈ range (c.D 0), 0 < c.Γ 0 m
  simp only [show delta = diag fun _ => 1 from rfl, bf_diag, one_mul, real_inner_self_eq_norm_sq]
  --> ⊢ ‖w i‖ ^ 2 ≤ (∑ m ∈ range (c.D 0), (c.Γ 0 m)⁻¹) * ∑ x ∈ range (c.D 0), c.Γ 0 x * ∑ x_1 ∈ range 64, ‖w (64 * x + x_1)‖ ^ 2
  have pi := p _ hm
  --> pi : 0 < c.Γ 0 (i / 64)
  refine le_trans ?_ (mul_le_mul (single_le_sum (fun m h => (inv_pos.2 (p m h)).le) hm)
    (single_le_sum (fun m h => by have := p m h; positivity) hm) (by positivity)
    (sum_nonneg fun m h => (inv_pos.2 (p m h)).le))
  --> ⊢ ‖w i‖ ^ 2 ≤ (c.Γ 0 (i / 64))⁻¹ * (c.Γ 0 (i / 64) * ∑ x ∈ range 64, ‖w (64 * (i / 64) + x)‖ ^ 2)
  rw [inv_mul_cancel_left₀ pi.ne']
  --> ⊢ ‖w i‖ ^ 2 ≤ ∑ x ∈ range 64, ‖w (64 * (i / 64) + x)‖ ^ 2
  refine le_trans ?_ (single_le_sum (fun S _ => sq_nonneg _) (mem_range.2 (i.mod_lt (by omega))))
  --> ⊢ ‖w i‖ ^ 2 ≤ ‖w (64 * (i / 64) + i % 64)‖ ^ 2
  rw [Nat.div_add_mod]

lemma charge_le (hC : CAR L C) (hx : x + 3 ≤ L) (he : x % 2 = 0) {u : Fin 2 → A} (hu : Anti u u 1) (hf : Far C x u) :
    |c.charge π C ψ x + ex π ψ (hop u u)| ≤
      2 * (c.c * c.slack π C ψ x) + 2 * ‖π (hop u u - standIn C ν x) ψ‖ ^ 2 := by
  have f0 := hC.far (le_refl x) (by omega)
  --> f0 : Far C x (C x)
  have m : hop u u - standIn C ν x ∈ future C x :=
    sub_mem (hf.hop hf) ((f0.add ((hC.far x.le_succ (by omega)).smul _)).hop f0)
  rw [← ex_sq, ← c.run_observe hC (hf.hop hf), ← c.run_observe hC (mul_mem (star_mem m) m), charge, slack,
    ← run_mul, ← run_mul, ← run_mul, ← run_add, ← run_add, he]
  --> ⊢ |run π C c ψ x fun v => observe π (c.D 0) (c.Γ 0) (fun m => ↑(c.q m) • 1) v + observe π (c.D 0) (c.Γ 0) (fun x => hop u u) v| ≤ run π C c ψ x fun v => 2 * (c.c * bf (64 * c.D 0) (c.G 0) (win3 π C x v) (win3 π C x v)) + 2 * observe π (c.D 0) (c.Γ 0) (fun x_1 => star (hop u u - standIn C ν x) * (hop u u - standIn C ν x)) v
  refine c.run_abs x fun v => ?_
  --> v : ℕ → H
  --> ⊢ |observe π (c.D 0) (c.Γ 0) (fun m => ↑(c.q m) • 1) v + observe π (c.D 0) (c.Γ 0) (fun x => hop u u) v| ≤ 2 * (c.c * bf (64 * c.D 0) (c.G 0) (win3 π C x v) (win3 π C x v)) + 2 * observe π (c.D 0) (c.Γ 0) (fun x_1 => star (hop u u - standIn C ν x) * (hop u u - standIn C ν x)) v
  grw [← (le_abs_self _).trans (c.Z_le.lift (win3 π C x v))]
  --> ⊢ … ≤ 2 * bf (64 * c.D 0) (onSites 64 (c.Γ 0) c.Z) (win3 π C x v) (win3 π C x v) + …
  rw [win3_onSites hC fun m => c.Z_rep m hC hx]
  --> ⊢ … ≤ 2 * observe π (c.D 0) (c.Γ 0) (fun m => (fun {A} [Ring A] [StarRing A] [Algebra ℝ A] C x => star (↑(c.q m) • 1 + standIn C ν x) * (↑(c.q m) • 1 + standIn C ν x)) C x) v + …
  simp only [observe, mul_sum, ← sum_add_distrib, ex_sq]
  --> ⊢ |∑ x ∈ range (c.D 0), (c.Γ 0 x * (ex π (v x)) (↑(c.q x) • 1) + c.Γ 0 x * (ex π (v x)) (hop u u))| ≤ ∑ x_1 ∈ range (c.D 0), (2 * (c.Γ 0 x_1 * ‖(π (↑(c.q x_1) • 1 + standIn C ν x)) (v x_1)‖ ^ 2) + 2 * (c.Γ 0 x_1 * ‖(π (hop u u - standIn C ν x)) (v x_1)‖ ^ 2))
  refine (abs_sum_le_sum_abs _ _).trans (sum_le_sum fun m hm => ?_)
  --> m : ℕ;  hm : m ∈ range (c.D 0)
  --> ⊢ |c.Γ 0 m * (ex π (v m)) (↑(c.q m) • 1) + c.Γ 0 m * (ex π (v m)) (hop u u)| ≤ 2 * (c.Γ 0 m * ‖(π (↑(c.q m) • 1 + standIn C ν x)) (v m)‖ ^ 2) + 2 * (c.Γ 0 m * ‖(π (hop u u - standIn C ν x)) (v m)‖ ^ 2)
  have p := c.Γ0 m (mem_range.1 hm)
  --> p : 0 < c.Γ 0 m
  rw [← mul_add, ← map_add, abs_mul, abs_of_pos p]
  --> ⊢ c.Γ 0 m * |(ex π (v m)) (↑(c.q m) • 1 + hop u u)| ≤ …
  have t := small_add (le_refl ‖π ((c.q m : ℝ) • 1 + standIn C ν x) (v m)‖) (le_refl ‖π (hop u u - standIn C ν x) (v m)‖)
  --> t : ‖(π (↑(c.q m) • 1 + standIn C ν x + (hop u u - standIn C ν x))) (v m)‖ ≤ ‖(π (↑(c.q m) • 1 + standIn C ν x)) (v m)‖ + ‖(π (hop u u - standIn C ν x)) (v m)‖
  rw [add_add_sub_cancel] at t
  --> t : ‖(π (↑(c.q m) • 1 + hop u u)) (v m)‖ ≤ …
  grw [integer_bound hu, t]
  --> ⊢ c.Γ 0 m * (… + …) ^ 2 ≤ 2 * (c.Γ 0 m * ‖(π (↑(c.q m) • 1 + standIn C ν x)) (v m)‖ ^ 2) + 2 * (c.Γ 0 m * ‖(π (hop u u - standIn C ν x)) (v m)‖ ^ 2)
  nlinarith [sq_nonneg (‖π ((c.q m : ℝ) • 1 + standIn C ν x) (v m)‖ - ‖π (hop u u - standIn C ν x) (v m)‖)]
end Certificate

variable (π C) in
/-- The state is invariant under translation by a cell. -/
def Uniform (ψ : H) : Prop :=
  ∃ τ : A →⋆ₐ[ℝ] A, (∀ x σ, τ (C x σ) = C (x + 2) σ) ∧ ∀ a, ex π ψ (τ a) = ex π ψ a

variable (C) in
def Covariant (O : ℕ → A) : Prop := ∀ τ : A →⋆ₐ[ℝ] A, (∀ x σ, τ (C x σ) = C (x + 2) σ) → ∀ x, τ (O x) = O (x + 2)

lemma Uniform.eq {ψ : H} (h : Uniform π C ψ) {O : ℕ → A} (hO : Covariant C O) (x) :
    ex π ψ (O x) = ex π ψ (O (x % 2)) := by
  obtain ⟨τ, h1, h2⟩ := h
  --> τ : A →⋆ₐ[ℝ] A;  h1 : ∀ (x : ℕ) (σ : Fin 2), τ (C x σ) = C (x + 2) σ
  --> h2 : ∀ (a : A), (ex π ψ) (τ a) = (ex π ψ) a
  exact (Function.Periodic.map_mod_nat (f := fun x => ex π ψ (O x)) (fun x => by simp only [← hO τ h1, h2]) x).symm

lemma cov_number : Covariant C fun x => hop (C x) (C x) := fun τ h x => by simp [hop, map_star, h]
lemma cov_dbl : Covariant C fun x => dbl (C (x + 1)) := fun τ h x => by simp [dbl, map_star, h]
lemma cov_ham (ν s U) : Covariant C fun x => ham C ν s U (x % 2) x := fun τ h x => by
  --> ⊢ τ ((fun x => ham C ν s U (x % 2) x) x) = (fun x => ham C ν s U (x % 2) x) (x + 2)
  simp only [Nat.add_mod_right, ham, kin, orb, hop, dbl, map_star, h, map_add, map_sub, map_mul, map_smul, map_one,
    Pi.add_apply, Pi.smul_apply]
lemma cov_defect (ν) : Covariant C fun x => defect C ν (x % 2) x := fun τ h x => by
  --> ⊢ τ ((fun x => defect C ν (x % 2) x) x) = (fun x => defect C ν (x % 2) x) (x + 2)
  simp only [Nat.add_mod_right, defect, apply_ite τ, kin, orb, hop, map_star, h, map_add, map_sub, map_mul, map_smul,
    map_one, Pi.add_apply, Pi.smul_apply]
lemma cov_edge (p q k) : Covariant C fun x => hop (edge C p q k x) (edge C p q k x) := fun τ h x => by
  --> ⊢ τ ((fun x => hop (edge C p q k x) (edge C p q k x)) x) = (fun x => hop (edge C p q k x) (edge C p q k x)) (x + 2)
  have : ∀ x σ, τ (edge C p q k x σ) = edge C p q k (x + 2) σ := by
    induction k with
    --> ⊢ ∀ (x : ℕ) (σ : Fin 2), τ (edge C p q 0 x σ) = edge C p q 0 (x + 2) σ
    | zero => exact h
    --> ih : ∀ (x : ℕ) (σ : Fin 2), τ (edge C p q k x σ) = edge C p q k (x + 2) σ
    --> ⊢ ∀ (x : ℕ) (σ : Fin 2), τ (edge C p q (k + 1) x σ) = edge C p q (k + 1) (x + 2) σ
    | succ k ih => simp [edge, h, ih]
  simp [hop, map_star, this]

/-- A uniform state at or below the polarised energy is exponentially close to being polarised. -/
theorem Certificate.near {ν s U : ℝ} (c : Certificate ν s U) (h0 : 0 < ν) (hν : |ν| ≤ 4) :
    ∃ B θ : ℝ, 0 ≤ θ ∧ θ < 1 ∧ ∀ {A : Type} [Ring A] [StarRing A] [Algebra ℝ A] [StarModule ℝ A]
      {H : Type} [NormedAddCommGroup H] [InnerProductSpace ℝ H] [FiniteDimensional ℝ H]
      {π : A →⋆ₐ[ℝ] (H →L[ℝ] H)} {L k : ℕ} {C : ℕ → Fin 2 → A} {ψ : H},
      CAR L C → 0 < k → 6 * k + 6 ≤ L → ‖ψ‖ = 1 → Uniform π C ψ →
      ex π ψ (ham C ν s U 0 0) + ex π ψ (ham C ν s U 1 1) ≤ 0 →
      ex π ψ (hop (C 0) (C 0)) + ex π ψ (hop (C 1) (C 1)) = 1 →
      ∃ η, Near π L C ν ψ η ∧ η ^ 2 ≤ B * θ ^ k := by
  obtain ⟨p, q, d⟩ := exists_decay h0
  --> p q : ℝ;  d : Decay ν p q
  obtain ⟨K, K0, hK⟩ := exists_tail d
  --> K : ℝ;  K0 : 0 ≤ K;  hK : ∀ (r : ℕ), KP ν * ↑(r + 2) ^ 7 * p ^ r ≤ K * (1 - p)
  have c0 := c.c0
  --> c0 : 0 < c.c
  obtain ⟨M, hM⟩ : ∃ M, M = 1 + |c.μ| * (2 + 2 * KT p q K ^ 2) := ⟨_, rfl⟩
  have M0 : 0 < M := by rw [hM]; /-> ⊢ 0 < 1 + |c.μ| * (2 + 2 * KT p q K ^ 2) -/ positivity
  obtain ⟨γ, hγ⟩ : ∃ γ, γ = ((M + 1) * c.c)⁻¹ := ⟨_, rfl⟩
  have γ0 : 0 < γ := by rw [hγ]; /-> ⊢ 0 < ((M + 1) * c.c)⁻¹ -/ positivity
  set B := c.most + (|c.t| + |c.μ| * 2)
  refine ⟨max 1 (B + 2 * B / γ), max (p ^ 4) (1 + γ)⁻¹, by positivity,
    max_lt (pow_lt_one₀ d.p0.le d.p1 (by omega)) (inv_lt_one_of_one_lt₀ (by linarith)), ?_⟩
  --> ⊢ ∀ {A : Type} [inst : Ring A] [inst_1 : StarRing A] [inst_2 : Algebra ℝ A] [StarModule ℝ A] {H : Type} [inst_4 : NormedAddCommGroup H] [inst_5 : InnerProductSpace ℝ H] [inst_6 : FiniteDimensional ℝ H] {π : A →⋆ₐ[ℝ] H →L[ℝ] H} {L k : ℕ} {C : ℕ → Fin 2 → A} {ψ : H}, CAR L C → 0 < k → 6 * k + 6 ≤ L → ‖ψ‖ = 1 → Uniform π C ψ → … → … → ∃ η, Near π L C ν ψ η ∧ η ^ 2 ≤ max 1 (B + 2 * B / γ) * max (p ^ 4) (1 + γ)⁻¹ ^ k
  intro A _ _ _ _ H _ _ _ π L k C ψ hC k0 hk hψ un en num
  --> A H : Type;  π : A →⋆ₐ[ℝ] H →L[ℝ] H;  L k : ℕ;  C : ℕ → Fin 2 → A;  ψ : H;  hC : CAR L C;  k0 : 0 < k
  --> hk : 6 * k + 6 ≤ L;  hψ : ‖ψ‖ = 1;  un : Uniform π C ψ
  --> en : (ex π ψ) (ham C ν s U 0 0) + (ex π ψ) (ham C ν s U 1 1) ≤ 0
  --> num : (ex π ψ) (hop (C 0) (C 0)) + (ex π ψ) (hop (C 1) (C 1)) = 1
  have n1 l x : 0 ≤ ex π ψ (defect C ν l x) := by
    unfold defect kin; split_ifs
    --> h✝ : l = 0  ⊢ 0 ≤ (ex π ψ) (hop (orb C ν x) (orb C ν x) - 0 • 1)
    · simp only [zero_smul, sub_zero, ex_hop]; /-> ⊢ 0 ≤ ‖(π (orb C ν x 0)) ψ‖ ^ 2 + ‖(π (orb C ν x 1)) ψ‖ ^ 2 -/ positivity
    --> h✝ : ¬l = 0
    --> ⊢ 0 ≤ (ex π ψ) (star (hop (orb C (-ν) x) (C (x + 1)) - 1 • 1) * (hop (orb C (-ν) x) (C (x + 1)) - 1 • 1) + star (hop (orb C (-ν) x) (C x) - -ν • 1) * (hop (orb C (-ν) x) (C x) - -ν • 1))
    · rw [map_add, ex_sq, ex_sq]; /-> ⊢ 0 ≤ ‖(π (hop (orb C (-ν) x) (C (x + 1)) - 1 • 1)) ψ‖ ^ 2 + ‖(π (hop (orb C (-ν) x) (C x) - -ν • 1)) ψ‖ ^ 2 -/ positivity
  have n2 x : 0 ≤ ex π ψ (dbl (C x)) := by rw [dbl, ex_sq]; /-> ⊢ 0 ≤ ‖(π (C x 0 * C x 1)) ψ‖ ^ 2 -/ positivity
  obtain ⟨η, η0, hη⟩ : ∃ η : ℝ, 0 ≤ η ∧ η ^ 2 = ex π ψ (defect C ν 0 0) + ex π ψ (dbl (C 1)) +
      (ex π ψ (defect C ν 1 1) + ex π ψ (dbl (C 2))) :=
    ⟨√_, Real.sqrt_nonneg _, Real.sq_sqrt (by linarith [n1 0 0, n1 1 1, n2 1, n2 2])⟩
  have u1 := un.eq (cov_defect ν)
  --> u1 : ∀ (x : ℕ), (ex π ψ) (defect C ν (x % 2) x) = (ex π ψ) (defect C ν (x % 2 % 2) (x % 2))
  have u2 := un.eq cov_dbl
  --> u2 : ∀ (x : ℕ), (ex π ψ) (dbl (C (x + 1))) = (ex π ψ) (dbl (C (x % 2 + 1)))
  have near : Near π L C ν ψ η := by
    refine near_of_defect hC (by omega) hν η0 (fun x => ?_) (fun x => ?_)
    --> x : ℕ  ⊢ (ex π ψ) (defect C ν (x % 2) x) ≤ η ^ 2
    · rw [u1]
      --> ⊢ (ex π ψ) (defect C ν (x % 2 % 2) (x % 2)) ≤ η ^ 2
      rcases Nat.mod_two_eq_zero_or_one x with h | h <;> simp only [h, Nat.reduceMod] <;>
        linarith [n1 0 0, n1 1 1, n2 1, n2 2]
    --> x : ℕ  ⊢ (ex π ψ) (dbl (C (x + 1))) ≤ η ^ 2
    · rw [u2]
      --> ⊢ (ex π ψ) (dbl (C (x % 2 + 1))) ≤ η ^ 2
      rcases Nat.mod_two_eq_zero_or_one x with h | h <;> simp only [h, Nat.reduceAdd] <;>
        linarith [n1 0 0, n1 1 1, n2 1, n2 2]
  refine ⟨η, near, ?_⟩
  --> ⊢ η ^ 2 ≤ max 1 (B + 2 * B / γ) * max (p ^ 4) (1 + γ)⁻¹ ^ k
  rcases le_total η ((p ^ 2) ^ k) with small | large
  --> small : η ≤ (p ^ 2) ^ k
  · calc η ^ 2 ≤ ((p ^ 2) ^ k) ^ 2 := by gcongr
      _ = 1 * (p ^ 4) ^ k := by ring
      _ ≤ _ := by gcongr <;> exact le_max_left _ _
  --> large : (p ^ 2) ^ k ≤ η
  obtain ⟨o, ho⟩ : ∃ o, o = ex π ψ (hop (edge C p q (k + 1) 0) (edge C p q (k + 1) 0)) := ⟨_, rfl⟩
  have o2 : |o| ≤ 2 := by
    have b := (edge_unit hC d (k + 1) 0 (by omega)).bd (π := π)
    --> b : ∀ (σ : Fin 2), Bd π (edge C p q (k + 1) 0 σ) 1
    rw [ho, ex_def]
    --> ⊢ |⟪ψ, (π (hop (edge C p q (k + 1) 0) (edge C p q (k + 1) 0))) ψ⟫| ≤ 2
    refine (abs_real_inner_le_norm _ _).trans ?_
    --> ⊢ ‖ψ‖ * ‖(π (hop (edge C p q (k + 1) 0) (edge C p q (k + 1) 0))) ψ‖ ≤ 2
    rw [hψ]; /-> ⊢ 1 * ‖(π (hop (edge C p q (k + 1) 0) (edge C p q (k + 1) 0))) ψ‖ ≤ 2 -/ linarith [(Bd.hop b b).apply hψ.le]
  have key := sequence_bound (ξ := fun j => c.value π C ψ (2 * j + 1 + 1) + (c.t - c.μ * o)) (B := B)
    (sq_nonneg η) γ0 k0 (fun j _ => by
      --> j : ℕ;  x✝ : j ≤ 2 * k  ⊢ |value π C c ψ (2 * j + 1 + 1) + (c.t - c.μ * o)| ≤ B
      grw [abs_add_le, abs_sub, abs_mul, o2, c.value_bounded hC (by omega) hψ]) (fun j hj => by
      --> j : ℕ;  hj : j < 2 * k
      --> ⊢ γ * (|value π C c ψ (2 * j + 1 + 1) + (c.t - c.μ * o)| + η ^ 2) ≤ value π C c ψ (2 * j + 1 + 1) + (c.t - c.μ * o) - (value π C c ψ (2 * (j + 1) + 1 + 1) + (c.t - c.μ * o))
      have t := near.tail (y := 2 * j + 1) hψ d (by omega) hK K0 (by omega) large
      --> t : ‖(π (hop (edge C p q (k + 1) (2 * j + 1 + 1)) (edge C p q (k + 1) (2 * j + 1 + 1)) - standIn C ν (2 * j + 1 + 1))) ψ‖ ≤ KT p q K * η
      rw [show 2 * (j + 1) + 1 + 1 = 2 * j + 1 + 1 + 1 + 1 by ring]
      --> ⊢ … ≤ … - (value π C c ψ (2 * j + 1 + 1 + 1 + 1) + (c.t - c.μ * o))
      generalize hx : 2 * j + 1 + 1 = x at t ⊢
      --> x : ℕ;  hx : 2 * j + 1 + 1 = x
      --> t : ‖(π (hop (edge C p q (k + 1) x) (edge C p q (k + 1) x) - standIn C ν x)) ψ‖ ≤ KT p q K * η
      --> ⊢ γ * (|value π C c ψ x + (c.t - c.μ * o)| + η ^ 2) ≤ value π C c ψ x + (c.t - c.μ * o) - (value π C c ψ (x + 1 + 1) + (c.t - c.μ * o))
      have e0 : x % 2 = 0 := by omega
      have e1 : (x + 1) % 2 = 1 := by omega
      have s0 := c.slack_le (π := π) (ψ := ψ) (x := x) hC (by omega)
      --> s0 : slack π C c ψ x + value π C c ψ (x + 1) ≤ (ex π ψ) (ham C ν s U (x % 2) x - c.μ • (hop (C x) (C x) - c.fill (x % 2) • 1)) + value π C c ψ x
      have s1 := c.slack_le (π := π) (ψ := ψ) (x := x + 1) hC (by omega)
      --> s1 : slack π C c ψ (x + 1) + value π C c ψ (x + 1 + 1) ≤ (ex π ψ) (ham C ν s U ((x + 1) % 2) (x + 1) - c.μ • (hop (C (x + 1)) (C (x + 1)) - c.fill ((x + 1) % 2) • 1)) + value π C c ψ (x + 1)
      have d0 := c.defect_le (π := π) (ψ := ψ) (x := x) hC (by omega)
      --> d0 : |(ex π ψ) (defect C ν (x % 2) x + dbl (C (x + 1)))| ≤ c.c * slack π C c ψ x
      have d1 := c.defect_le (π := π) (ψ := ψ) (x := x + 1) hC (by omega)
      --> d1 : |(ex π ψ) (defect C ν ((x + 1) % 2) (x + 1) + dbl (C (x + 1 + 1)))| ≤ c.c * slack π C c ψ (x + 1)
      have v := c.value_le (π := π) hC (by omega) e0 hψ
      --> v : |value π C c ψ x + (c.μ * charge π C c ψ x + c.t)| ≤ c.c * slack π C c ψ x
      have ch := c.charge_le (π := π) (ψ := ψ) hC (by omega) e0 (edge_unit hC d (k + 1) x (by omega))
        (edge_far hC p q _ x x le_rfl (by omega))
      --> ch : |charge π C c ψ x + (ex π ψ) (hop (edge C p q (k + 1) x) (edge C p q (k + 1) x))| ≤ 2 * (c.c * slack π C c ψ x) + 2 * ‖(π (hop (edge C p q (k + 1) x) (edge C p q (k + 1) x) - standIn C ν x)) ψ‖ ^ 2
      rw [map_sub, un.eq (cov_ham ν s U), map_smul, map_sub, un.eq cov_number, map_smul, ex_one, hψ] at s0 s1
      --> s0 : … ≤ (ex π ψ) (ham C ν s U (x % 2 % 2) (x % 2)) - c.μ • ((ex π ψ) (hop (C (x % 2)) (C (x % 2))) - c.fill (x % 2) • 1 ^ 2) + value π C c ψ x
      --> s1 : … ≤ (ex π ψ) (ham C ν s U ((x + 1) % 2 % 2) ((x + 1) % 2)) - c.μ • ((ex π ψ) (hop (C ((x + 1) % 2)) (C ((x + 1) % 2))) - c.fill ((x + 1) % 2) • 1 ^ 2) + value π C c ψ (x + 1)
      rw [map_add, u1, u2] at d0 d1
      --> d0 : |(ex π ψ) (defect C ν (x % 2 % 2) (x % 2)) + (ex π ψ) (dbl (C (x % 2 + 1)))| ≤ c.c * slack π C c ψ x
      --> d1 : |(ex π ψ) (defect C ν ((x + 1) % 2 % 2) ((x + 1) % 2)) + (ex π ψ) (dbl (C ((x + 1) % 2 + 1)))| ≤ c.c * slack π C c ψ (x + 1)
      rw [un.eq (cov_edge p q _), e0, ← ho] at ch
      --> ch : |charge π C c ψ x + o| ≤ …
      simp only [e0, e1, Nat.reduceMod, Nat.reduceAdd, smul_eq_mul] at s0 s1 d0 d1
      --> s0 : … ≤ (ex π ψ) (ham C ν s U 0 0) - c.μ * ((ex π ψ) (hop (C 0) (C 0)) - c.fill 0 * 1 ^ 2) + value π C c ψ x
      --> s1 : … ≤ (ex π ψ) (ham C ν s U 1 1) - c.μ * ((ex π ψ) (hop (C 1) (C 1)) - c.fill 1 * 1 ^ 2) + value π C c ψ (x + 1)
      --> d0 : |(ex π ψ) (defect C ν 0 0) + (ex π ψ) (dbl (C 1))| ≤ c.c * slack π C c ψ x
      --> d1 : |(ex π ψ) (defect C ν 1 1) + (ex π ψ) (dbl (C 2))| ≤ c.c * slack π C c ψ (x + 1)
      obtain ⟨g, hg⟩ : ∃ g, g = c.c * (c.value π C ψ x - c.value π C ψ (x + 1 + 1)) := ⟨_, rfl⟩
      have sum : c.slack π C ψ x + c.slack π C ψ (x + 1) ≤ c.value π C ψ x - c.value π C ψ (x + 1 + 1) := by
        linear_combination s0 + s1 + en - c.μ * num + c.μ * c.filling
      have sum := mul_le_mul_of_nonneg_left sum c0.le
      --> sum : c.c * (slack π C c ψ x + slack π C c ψ (x + 1)) ≤ c.c * (value π C c ψ x - value π C c ψ (x + 1 + 1))
      have g0 : c.c * c.slack π C ψ x ≤ g := by linarith [(abs_nonneg _).trans d1]
      have g1 : η ^ 2 ≤ g := by linarith [(abs_le.1 d0).2, (abs_le.1 d1).2]
      grw [t, g0, mul_pow, g1] at ch
      --> ch : |charge π C c ψ x + o| ≤ 2 * g + 2 * (KT p q K ^ 2 * g)
      have : |c.value π C ψ x + (c.t - c.μ * o)| ≤ M * g := by
        rw [show c.value π C ψ x + (c.t - c.μ * o) =
          c.value π C ψ x + (c.μ * c.charge π C ψ x + c.t) - c.μ * (c.charge π C ψ x + o) by ring]
        --> ⊢ |value π C c ψ x + (c.μ * charge π C c ψ x + c.t) - c.μ * (charge π C c ψ x + o)| ≤ M * g
        grw [abs_sub, abs_mul, v, ch, g0]
        --> ⊢ g + |c.μ| * (2 * g + 2 * (KT p q K ^ 2 * g)) ≤ M * g
        exact le_of_eq (by rw [hM]; /-> ⊢ g + |c.μ| * (2 * g + 2 * (KT p q K ^ 2 * g)) = (1 + |c.μ| * (2 + 2 * KT p q K ^ 2)) * g -/ ring)
      grw [this, g1]
      --> ⊢ γ * (M * g + g) ≤ value π C c ψ x + (c.t - c.μ * o) - (value π C c ψ (x + 1 + 1) + (c.t - c.μ * o))
      rw [hγ, hg]
      --> ⊢ ((M + 1) * c.c)⁻¹ * (M * (c.c * (value π C c ψ x - value π C c ψ (x + 1 + 1))) + c.c * (value π C c ψ x - value π C c ψ (x + 1 + 1))) ≤ …
      exact le_of_eq (by field_simp; /-> ⊢ value π C c ψ x - value π C c ψ (x + 1 + 1) = … -/ ring))
  --> key : (1 + γ) ^ k * η ^ 2 ≤ B + 2 * B / γ
  calc η ^ 2 ≤ (B + 2 * B / γ) * (1 + γ)⁻¹ ^ k := by
        rwa [inv_pow, le_mul_inv_iff₀ (by positivity), mul_comm]
    _ ≤ _ := by gcongr <;> exact le_max_right _ _

end Tasaki
end

/-! ## The ring of the problem -/
noncomputable section
namespace Tasaki

section Abstract
variable {A : Type} [Ring A] [StarRing A] [Algebra ℝ A] [StarModule ℝ A] {L : ℕ} {C : ℕ → Fin 2 → A}

/-- `u` turns as a spinor under the generator `G`. -/
def Turns (G : A) (σ τ : Fin 2) (u : Fin 2 → A) : Prop :=
  (∀ ρ, G * u ρ = u ρ * G - (if ρ = σ then 1 else 0 : ℝ) • u τ) ∧
  ∀ ρ, G * star (u ρ) = star (u ρ) * G + (if ρ = τ then 1 else 0 : ℝ) • star (u σ)

lemma turns_site (hC : CAR L C) (hL : 0 < L) (per : ∀ x, C (x + L) = C x) (σ τ y) :
    Turns (spin C L σ τ) σ τ (C y) := by
  have k σ τ ρ : C y ρ * spin C L σ τ = spin C L σ τ * C y ρ + (if ρ = σ then 1 else 0 : ℝ) • C y τ := by
    have : ∑ x ∈ range L, kd L y x • C x τ = C y τ := by
      rw [sum_eq_single_of_mem (y % L) (mem_range.2 (y.mod_lt hL)), Function.Periodic.map_mod_nat per]
      --> ⊢ kd L y (y % L) • C y τ = C y τ
      · simp [kd]
      --> ⊢ ∀ b ∈ range L, b ≠ y % L → kd L y b • C b τ = 0
      · intro x hx n
        --> x : ℕ;  hx : x ∈ range L;  n : x ≠ y % L  ⊢ kd L y x • C x τ = 0
        rw [kd, Nat.mod_eq_of_lt (mem_range.1 hx), if_neg n.symm, zero_smul]
    rw [← this]
    --> ⊢ C y ρ * spin C L σ τ = spin C L σ τ * C y ρ + (if ρ = σ then 1 else 0) • ∑ x ∈ range L, kd L y x • C x τ
    simp only [spin, sum_mul, mul_sum, smul_sum, ← sum_add_distrib]
    --> ⊢ ∑ i ∈ range L, C y ρ * (star (C i σ) * C i τ) = ∑ x ∈ range L, (star (C x σ) * C x τ * C y ρ + (if ρ = σ then 1 else 0) • kd L y x • C x τ)
    refine sum_congr rfl fun x _ => ?_
    --> x : ℕ;  x✝ : x ∈ range L
    --> ⊢ C y ρ * (star (C x σ) * C x τ) = star (C x σ) * C x τ * C y ρ + (if ρ = σ then 1 else 0) • kd L y x • C x τ
    rw [(hC y x).cs', (hC y x).cc]
    --> ⊢ (if ρ = σ then kd L y x else 0) • C x τ - star (C x σ) * -(C x τ * C y ρ) = …
    split_ifs <;> normal_order []
  refine ⟨fun ρ => by rw [k]; abel, fun ρ => ?_⟩
  --> ρ : Fin 2
  --> ⊢ spin C L σ τ * star (C y ρ) = star (C y ρ) * spin C L σ τ + (if ρ = τ then 1 else 0) • star (C y σ)
  simpa only [spin, star_mul, star_sum, star_star, star_add, star_smul, star_trivial] using congrArg star (k τ σ ρ)

section
variable {G : A} {σ τ : Fin 2} {u v : Fin 2 → A}
lemma Turns.add (h : Turns G σ τ u) (h' : Turns G σ τ v) : Turns G σ τ (u + v) := by
  constructor <;> intro ρ <;> normal_order [Pi.add_apply, star_add, h.1, h.2, h'.1, h'.2]
lemma Turns.smul (h : Turns G σ τ u) (t : ℝ) : Turns G σ τ (t • u) := by
  constructor <;> intro ρ <;> normal_order [Pi.smul_apply, star_smul, star_trivial, h.1, h.2]
lemma Turns.hop (h : Turns G σ τ u) : Commute G (hop u u) := by
  have k ρ z : G * (star (u ρ) * z) = _ := (mul_assoc _ _ _).symm.trans (congrArg (· * z) (h.2 ρ))
  --> k : ∀ (ρ : Fin 2) (z : A), G * (star (u ρ) * z) = (star (u ρ) * G + (if ρ = τ then 1 else 0) • star (u σ)) * z
  have j := h.1
  --> j : ∀ (ρ : Fin 2), G * u ρ = u ρ * G - (if ρ = σ then 1 else 0) • u τ
  show _ = _
  --> ⊢ G * Tasaki.hop u u = Tasaki.hop u u * G
  fin_cases σ <;> fin_cases τ <;> normal_order [k, j, Fin.zero_eta, Fin.mk_one]
end

lemma commute_total (hC : CAR L C) (hL : 0 < L) (per : ∀ x, C (x + L) = C x) (σ τ ν s U) :
    Commute (spin C L σ τ) (total C ν s U L) := by
  have t := turns_site hC hL per σ τ
  --> t : ∀ (y : ℕ), Turns (spin C L σ τ) σ τ (C y)
  refine Commute.sum_right _ _ _ fun x _ => ?_
  --> x : ℕ;  x✝ : x ∈ range L  ⊢ Commute (spin C L σ τ) (ham C ν s U (x % 2) x)
  rw [ham, dbl_eq (hC.self _)]
  --> ⊢ Commute (spin C L σ τ) ((if x % 2 = 0 then 1 else -s) • kin C ν (x % 2) x + U • (1 / 2) • (hop (C (x + 1)) (C (x + 1)) * hop (C (x + 1)) (C (x + 1)) - hop (C (x + 1)) (C (x + 1))))
  exact ((((t _).add (((t _).add (t _)).smul _)).hop.sub_right ((Commute.one_right _).smul_right _)).smul_right _).add_right
    (((((t _).hop.mul_right (t _).hop).sub_right (t _).hop).smul_right _).smul_right _)

lemma spin_raise (hC : CAR L C) (hL : 0 < L) (per : ∀ x, C (x + L) = C x) (σ : Fin 2) :
    spin C L σ σ * spin C L 0 1 = spin C L 0 1 * spin C L σ σ + (if σ = 0 then 1 else -1 : ℝ) • spin C L 0 1 := by
  have t := turns_site hC hL per σ σ
  --> t : ∀ (y : ℕ), Turns (spin C L σ σ) σ σ (C y)
  generalize spin C L σ σ = G at *
  --> G : A;  t : ∀ (y : ℕ), Turns G σ σ (C y)
  --> ⊢ G * spin C L 0 1 = spin C L 0 1 * G + (if σ = 0 then 1 else -1) • spin C L 0 1
  simp only [spin, sum_mul, mul_sum, smul_sum, ← sum_add_distrib]
  --> ⊢ ∑ i ∈ range L, G * (star (C i 0) * C i 1) = ∑ x ∈ range L, (star (C x 0) * C x 1 * G + (if σ = 0 then 1 else -1) • (star (C x 0) * C x 1))
  refine sum_congr rfl fun x _ => ?_
  --> x : ℕ;  x✝ : x ∈ range L
  --> ⊢ G * (star (C x 0) * C x 1) = star (C x 0) * C x 1 * G + (if σ = 0 then 1 else -1) • (star (C x 0) * C x 1)
  rw [← mul_assoc, (t x).2]
  --> ⊢ (star (C x 0) * G + (if 0 = σ then 1 else 0) • star (C x σ)) * C x 1 = …
  have j := (t x).1
  --> j : ∀ (ρ : Fin 2), G * C x ρ = C x ρ * G - (if ρ = σ then 1 else 0) • C x σ
  fin_cases σ <;> normal_order [j, Fin.zero_eta, Fin.mk_one]

lemma sum_shift {M : Type} [AddCommGroup M] {f : ℕ → M} (per : ∀ x, f (x + L) = f x) (t : ℕ) :
    ∑ x ∈ range L, f (x + t) = ∑ x ∈ range L, f x := by
  induction t with
  --> ⊢ ∑ x ∈ range L, f (x + 0) = ∑ x ∈ range L, f x
  | zero => rfl
  | succ t ih =>
    --> ih : ∑ x ∈ range L, f (x + t) = ∑ x ∈ range L, f x
    --> ⊢ ∑ x ∈ range L, f (x + (t + 1)) = ∑ x ∈ range L, f x
    have := (sum_range_succ' (fun x => f (x + t)) L).symm.trans (sum_range_succ _ L)
    --> this : ∑ k ∈ range L, f (k + 1 + t) + f (0 + t) = ∑ x ∈ range L, f (x + t) + f (L + t)
    rw [add_comm L, per, zero_add, add_left_inj, ih] at this
    --> this : ∑ k ∈ range L, f (k + 1 + t) = ∑ x ∈ range L, f x
    simpa only [add_assoc, add_comm 1] using this

variable {H : Type} [NormedAddCommGroup H] [InnerProductSpace ℝ H] [FiniteDimensional ℝ H]
variable {π : A →⋆ₐ[ℝ] (H →L[ℝ] H)} {ν s U : ℝ}

lemma polarised_nonneg (hC : CAR L C) (hL : 5 ≤ L) (per : ∀ x, C (x + L) = C x) (hs : 0 ≤ s) (hU : 0 ≤ U) {ψ : H}
    (h : ex π ψ (spin C L 1 1) = 0) : 0 ≤ ex π ψ (total C ν s U L) := by
  simp only [spin, map_sum, ex_sq] at h
  --> h : ∑ x ∈ range L, ‖(π (C x 1)) ψ‖ ^ 2 = 0
  have z x : π (C x 1) ψ = 0 := by
    rw [← Function.Periodic.map_mod_nat per]
    --> ⊢ (π (C (x % L) 1)) ψ = 0
    simpa using (sum_eq_zero_iff_of_nonneg fun _ _ => sq_nonneg _).1 h (x % L) (mem_range.2 (x.mod_lt (by omega)))
  rw [total, map_sum]
  --> ⊢ 0 ≤ ∑ x ∈ range L, (ex π ψ) (ham C ν s U (x % 2) x)
  refine sum_nonneg fun x _ => ?_
  --> x : ℕ;  x✝ : x ∈ range L  ⊢ 0 ≤ (ex π ψ) (ham C ν s U (x % 2) x)
  simp only [ham, kin, map_add, map_sub, map_smul, dbl, ex_sq, ex_hop, smul_eq_mul]
  --> ⊢ 0 ≤ (if x % 2 = 0 then 1 else -s) * (‖(π (orb C (if x % 2 = 0 then ν else -ν) x 0)) ψ‖ ^ 2 + ‖(π (orb C (if x % 2 = 0 then ν else -ν) x 1)) ψ‖ ^ 2 - (if x % 2 = 0 then 0 else 1 + 2 * ν ^ 2) * (ex π ψ) 1) + U * ‖(π (C (x + 1) 0 * C (x + 1) 1)) ψ‖ ^ 2
  refine add_nonneg ?_ (by positivity)
  --> ⊢ 0 ≤ (if x % 2 = 0 then 1 else -s) * (‖(π (orb C (if x % 2 = 0 then ν else -ν) x 0)) ψ‖ ^ 2 + ‖(π (orb C (if x % 2 = 0 then ν else -ν) x 1)) ψ‖ ^ 2 - (if x % 2 = 0 then 0 else 1 + 2 * ν ^ 2) * (ex π ψ) 1)
  split_ifs
  --> h✝ : x % 2 = 0  ⊢ 0 ≤ 1 * (‖(π (orb C ν x 0)) ψ‖ ^ 2 + ‖(π (orb C ν x 1)) ψ‖ ^ 2 - 0 * (ex π ψ) 1)
  · simp only [zero_mul, sub_zero]; /-> ⊢ 0 ≤ 1 * (‖(π (orb C ν x 0)) ψ‖ ^ 2 + ‖(π (orb C ν x 1)) ψ‖ ^ 2) -/ positivity
  --> h✝ : ¬x % 2 = 0
  --> ⊢ 0 ≤ -s * (‖(π (orb C (-ν) x 0)) ψ‖ ^ 2 + ‖(π (orb C (-ν) x 1)) ψ‖ ^ 2 - (1 + 2 * ν ^ 2) * (ex π ψ) 1)
  have o y := (hC.orb (-ν) x y).symm
  --> o : ∀ (y : ℕ), Anti (C y) (orb C (-ν) x) (overlap L (-ν) x y)
  have a : Anti (orb C (-ν) x) (orb C (-ν) x) (1 + 2 * ν ^ 2) := ((o _).add (((o _).add (o _)).smul _)).cast (by
    --> ⊢ overlap L (-ν) x (x + 1) + -ν * (overlap L (-ν) x x + overlap L (-ν) x (x + 2)) = 1 + 2 * ν ^ 2
    simp (disch := omega) [overlap, kd_near]; /-> ⊢ -(ν * (-ν + -ν)) = 2 * ν ^ 2 -/ ring)
  have b := ex_sq π ψ (star (orb C (-ν) x 0))
  --> b : (ex π ψ) (star (star (orb C (-ν) x 0)) * star (orb C (-ν) x 0)) = ‖(π (star (orb C (-ν) x 0))) ψ‖ ^ 2
  rw [star_star, a.cs, map_sub, ex_sq, if_pos rfl, map_smul, smul_eq_mul] at b
  --> b : (1 + 2 * ν ^ 2) * (ex π ψ) 1 - ‖(π (orb C (-ν) x 0)) ψ‖ ^ 2 = ‖(π (star (orb C (-ν) x 0))) ψ‖ ^ 2
  rw [show π (orb C (-ν) x 1) ψ = 0 by simp [orb, z], norm_zero]
  --> ⊢ 0 ≤ -s * (‖(π (orb C (-ν) x 0)) ψ‖ ^ 2 + 0 ^ 2 - (1 + 2 * ν ^ 2) * (ex π ψ) 1)
  nlinarith [mul_nonneg hs (sq_nonneg ‖π (star (orb C (-ν) x 0)) ψ‖)]

lemma star_total : star (total C ν s U L) = total C ν s U L := by
  simp only [total, ham, kin, dbl, star_sum, star_add, star_sub, star_smul, star_trivial, star_hop, star_one, star_mul,
    star_star]
end Abstract

section Fock
variable {Λ : Type} [Fintype Λ] [LinearOrder Λ]

def sign (m : Λ × Fin 2) (s : Finset (Λ × Fin 2)) : ℝ := (-1) ^ (s.filter fun k => toLex k < toLex m).card
lemma sign_sq (m : Λ × Fin 2) (s) : sign m s * sign m s = 1 := by simp [sign, ← mul_pow]
lemma sign_insert {m k : Λ × Fin 2} {s} (h : k ∉ s) :
    sign m (insert k s) = (if toLex k < toLex m then -1 else 1) * sign m s := by
  rw [sign, filter_insert]
  split_ifs
  · rw [card_insert_of_notMem (by simp [h]), pow_succ', sign]
  · rw [one_mul, sign]
lemma sign_flip {m k : Λ × Fin 2} (h : m ≠ k) :
    (if toLex k < toLex m then -1 else 1 : ℝ) = -(if toLex m < toLex k then -1 else 1) := by
  rcases lt_or_gt_of_ne (toLex.injective.ne h) with h | h <;> simp only [h, h.not_gt, if_true, if_false, neg_neg]
lemma ann_apply (m : Λ × Fin 2) (ψ : Finset (Λ × Fin 2) → ℝ) (s) :
    (annihilate m.1 m.2 *ᵥ ψ) s = if m ∈ s then 0 else sign m s * ψ (insert m s) := by
  by_cases h : m ∈ s <;> simp [Matrix.mulVec, dotProduct, annihilate, sign, h]
lemma cre_apply (m : Λ × Fin 2) (ψ : Finset (Λ × Fin 2) → ℝ) (s) :
    ((annihilate m.1 m.2)ᵀ *ᵥ ψ) s = if m ∈ s then sign m (s.erase m) * ψ (s.erase m) else 0 := by
  have e t : (m ∉ t ∧ s = insert m t) ↔ (m ∈ s ∧ t = s.erase m) := by grind
  by_cases h : m ∈ s <;> simp [Matrix.mulVec, dotProduct, annihilate, sign, e, h]

lemma ann_ann (m k : Λ × Fin 2) :
    annihilate m.1 m.2 * annihilate k.1 k.2 = -(annihilate k.1 k.2 * annihilate m.1 m.2) := by
  refine Matrix.ext_iff_mulVec.2 fun ψ => funext fun s => ?_
  --> ψ : Finset (Λ × Fin 2) → ℝ;  s : Finset (Λ × Fin 2)
  --> ⊢ ((annihilate m.1 m.2 * annihilate k.1 k.2) *ᵥ ψ) s = (-(annihilate k.1 k.2 * annihilate m.1 m.2) *ᵥ ψ) s
  simp only [Matrix.neg_mulVec, ← Matrix.mulVec_mulVec, Pi.neg_apply, ann_apply]
  --> ⊢ (if m ∈ s then 0 else sign m s * if k ∈ insert m s then 0 else sign k (insert m s) * ψ (insert k (insert m s))) = -if k ∈ s then 0 else sign k s * if m ∈ insert k s then 0 else sign m (insert k s) * ψ (insert m (insert k s))
  by_cases e : m = k
  --> e : m = k
  · simp [e]
  --> e : ¬m = k
  by_cases hm : m ∈ s <;> by_cases hk : k ∈ s <;> simp [hm, hk, e, Ne.symm e]
  --> hm : m ∉ s;  hk : k ∉ s
  --> ⊢ sign m s * (sign k (insert m s) * ψ (insert k (insert m s))) = -(sign k s * (sign m (insert k s) * ψ (insert m (insert k s))))
  rw [sign_insert hm, sign_insert hk, sign_flip e, insert_comm]; /-> ⊢ sign m s * ((if toLex m < toLex k then -1 else 1) * sign k s * ψ (insert m (insert k s))) = -(sign k s * ((-if toLex m < toLex k then -1 else 1) * sign m s * ψ (insert m (insert k s)))) -/ ring

lemma ann_cre (m k : Λ × Fin 2) : annihilate m.1 m.2 * (annihilate k.1 k.2)ᵀ =
    (if m = k then 1 else 0 : ℝ) • 1 - (annihilate k.1 k.2)ᵀ * annihilate m.1 m.2 := by
  refine Matrix.ext_iff_mulVec.2 fun ψ => funext fun s => ?_
  --> ψ : Finset (Λ × Fin 2) → ℝ;  s : Finset (Λ × Fin 2)
  --> ⊢ ((annihilate m.1 m.2 * (annihilate k.1 k.2)ᵀ) *ᵥ ψ) s = (((if m = k then 1 else 0) • 1 - …) *ᵥ ψ) s
  simp only [Matrix.sub_mulVec, Matrix.smul_mulVec, Matrix.one_mulVec, ← Matrix.mulVec_mulVec, Pi.sub_apply,
    Pi.smul_apply, ann_apply, cre_apply]
  --> ⊢ (if m ∈ s then 0 else sign m s * if k ∈ insert m s then sign k ((insert m s).erase k) * ψ ((insert m s).erase k) else 0) = (if m = k then 1 else 0) • ψ s - if k ∈ s then sign k (s.erase k) * if m ∈ s.erase k then 0 else sign m (s.erase k) * ψ (insert m (s.erase k)) else 0
  by_cases e : m = k
  --> e : m = k
  · subst e
    --> ⊢ (if m ∈ s then 0 else sign m s * if m ∈ insert m s then sign m ((insert m s).erase m) * ψ ((insert m s).erase m) else 0) = (if m = m then 1 else 0) • ψ s - if m ∈ s then sign m (s.erase m) * if m ∈ s.erase m then 0 else sign m (s.erase m) * ψ (insert m (s.erase m)) else 0
    by_cases hm : m ∈ s <;> simp [hm, ← mul_assoc, sign_sq]
  --> e : ¬m = k
  by_cases hm : m ∈ s <;> by_cases hk : k ∈ s <;> simp [hm, hk, e, Ne.symm e]
  --> hm : m ∉ s;  hk : k ∈ s
  --> ⊢ sign m s * (sign k ((insert m s).erase k) * ψ ((insert m s).erase k)) = -(sign k (s.erase k) * (sign m (s.erase k) * ψ (insert m (s.erase k))))
  nth_rw 1 [← insert_erase hk]
  --> ⊢ sign m (insert k (s.erase k)) * … = …
  rw [erase_insert_of_ne e, sign_insert (by simp), sign_insert (by simp [hm]), sign_flip e]
  --> ⊢ (-if toLex m < toLex k then -1 else 1) * sign m (s.erase k) * ((if toLex m < toLex k then -1 else 1) * sign k (s.erase k) * ψ (insert m (s.erase k))) = …
  split_ifs <;> ring

lemma number_apply (x : Λ) (σ) (ψ : Finset (Λ × Fin 2) → ℝ) (s) :
    (number x σ *ᵥ ψ) s = (if (x, σ) ∈ s then 1 else 0 : ℕ) * ψ s := by
  rw [number, ← Matrix.mulVec_mulVec, cre_apply (x, σ), ann_apply (x, σ)]
  --> ⊢ (if (x, σ) ∈ s then sign (x, σ) (s.erase (x, σ)) * if (x, σ) ∈ s.erase (x, σ) then 0 else sign (x, σ) (s.erase (x, σ)) * ψ (insert (x, σ) (s.erase (x, σ))) else 0) = …
  by_cases h : (x, σ) ∈ s <;> simp [h, ← mul_assoc, sign_sq]
lemma star_operator (a : Operator Λ) : star a = aᵀ := rfl
def count (σ : Fin 2) (s : Finset (Λ × Fin 2)) : ℕ := ∑ x, if (x, σ) ∈ s then 1 else 0
lemma count_add (s : Finset (Λ × Fin 2)) : count 0 s + count 1 s = s.card := by
  have : s.card = ∑ m : Λ × Fin 2, if m ∈ s then 1 else 0 := by simp
  simp only [this, count, Fintype.sum_prod_type, Fin.sum_univ_two, sum_add_distrib]
end Fock

def rep (ι : Type) [Fintype ι] [DecidableEq ι] :
    Matrix ι ι ℝ →⋆ₐ[ℝ] (EuclideanSpace ℝ ι →L[ℝ] EuclideanSpace ℝ ι) :=
  StarAlgHomClass.toStarAlgHom (Matrix.toEuclideanCLM (n := ι) (𝕜 := ℝ))
section
variable {ι : Type} [Fintype ι] [DecidableEq ι]
lemma rep_apply (a : Matrix ι ι ℝ) (ψ : ι → ℝ) : rep ι a (.toLp 2 ψ) = .toLp 2 (a *ᵥ ψ) := rfl
lemma ex_rep (a : Matrix ι ι ℝ) (ψ : ι → ℝ) : ex (rep ι) (.toLp 2 ψ) a = ψ ⬝ᵥ a *ᵥ ψ := by
  rw [ex_def, rep_apply, EuclideanSpace.inner_toLp_toLp, dotProduct_comm]; /-> ⊢ star ψ ⬝ᵥ a *ᵥ ψ = ψ ⬝ᵥ a *ᵥ ψ -/ rfl
lemma dot_pos {ψ : ι → ℝ} (h : ψ ≠ 0) : 0 < ψ ⬝ᵥ ψ := Matrix.dotProduct_self_star_pos_iff.2 h

/-- A direct sum of `n` copies. -/
def copies (n : ℕ) (ι : Type) [Fintype ι] [DecidableEq ι] : (Fin n → Matrix ι ι ℝ) →⋆ₐ[ℝ] Matrix (ι × Fin n) (ι × Fin n) ℝ :=
  { Matrix.blockDiagonalRingHom ι (Fin n) ℝ with
    commutes' := fun r => by simp [Algebra.algebraMap_eq_smul_one]
    map_star' := fun a => (Matrix.blockDiagonal_conjTranspose a).symm }
lemma copies_apply {n} (a : Fin n → Matrix ι ι ℝ) (ψ : ι → ℝ) :
    copies n ι a *ᵥ (fun p => ψ p.1) = fun p => (a p.2 *ᵥ ψ) p.1 := by
  ext p
  --> p : ι × Fin n  ⊢ ((copies n ι) a *ᵥ fun p => ψ p.1) p = (a p.2 *ᵥ ψ) p.1
  show (Matrix.blockDiagonal a *ᵥ _) p = _
  --> ⊢ (Matrix.blockDiagonal a *ᵥ fun p => ψ p.1) p = (a p.2 *ᵥ ψ) p.1
  simp [Matrix.mulVec, dotProduct, Fintype.sum_prod_type, Matrix.blockDiagonal_apply]
lemma ex_copies {n} (a : Fin n → Matrix ι ι ℝ) (ψ : ι → ℝ) :
    ex ((rep _).comp (copies n ι)) (.toLp 2 fun p => ψ p.1) a = ∑ t, ex (rep ι) (.toLp 2 ψ) (a t) := by
  refine (ex_rep (copies n ι a) _).trans ?_
  --> ⊢ ((fun p => ψ p.1) ⬝ᵥ (copies n ι) a *ᵥ fun p => ψ p.1) = ∑ t, (ex (rep ι) (WithLp.toLp 2 ψ)) (a t)
  simp only [copies_apply, ex_rep, dotProduct, Fintype.sum_prod_type_right]
end

variable (L : ℕ) [NeZero L]
def site (x : ℕ) (σ : Fin 2) : Operator (Fin L) := annihilate (Fin.ofNat L x) σ
lemma site_per (x) : site L (x + L) = site L x := by ext1; /-> x✝ : Fin 2  ⊢ site L (x + L) x✝ = site L x x✝ -/ simp [site, Fin.ofNat]
lemma site_car : CAR L (site L) := fun x y => ⟨fun σ τ => ann_ann (_, σ) (_, τ), fun σ τ => by
  --> ⊢ site L x σ * star (site L y τ) = (if σ = τ then kd L x y else 0) • 1 - star (site L y τ) * site L x σ
  refine (ann_cre (Fin.ofNat L x, σ) (Fin.ofNat L y, τ)).trans ?_
  --> ⊢ (if (Fin.ofNat L x, σ) = (Fin.ofNat L y, τ) then 1 else 0) • 1 - (annihilate (Fin.ofNat L y, τ).1 (Fin.ofNat L y, τ).2)ᵀ * annihilate (Fin.ofNat L x, σ).1 (Fin.ofNat L x, σ).2 = …
  congr 2
  --> ⊢ (if (Fin.ofNat L x, σ) = (Fin.ofNat L y, τ) then 1 else 0) = if σ = τ then kd L x y else 0
  by_cases h : σ = τ <;> simp [kd, Fin.ofNat, h]⟩

lemma spin_apply (σ) (ψ : Finset (Fin L × Fin 2) → ℝ) (s) : (spin (site L) L σ σ *ᵥ ψ) s = count σ s * ψ s := by
  simp only [spin, sum_range, Matrix.sum_mulVec, Finset.sum_apply, count, Nat.cast_sum, sum_mul, ← number_apply]
  --> ⊢ ∑ c, ((star (site L (↑c) σ) * site L (↑c) σ) *ᵥ ψ) s = ∑ x, (number x σ *ᵥ ψ) s
  simp [site, number, star_operator]
lemma electrons_iff (n : ℕ) (ψ : Finset (Fin L × Fin 2) → ℝ) :
    (spin (site L) L 0 0 + spin (site L) L 1 1) *ᵥ ψ = (n : ℝ) • ψ ↔ ∀ s, s.card ≠ n → ψ s = 0 := by
  simp only [funext_iff, Matrix.add_mulVec, Pi.add_apply, spin_apply, ← add_mul, ← Nat.cast_add, count_add]
  --> ⊢ (∀ (x : Finset (Fin L × Fin 2)), ↑(#x) * ψ x = (↑n • ψ) x) ↔ ∀ (s : Finset (Fin L × Fin 2)), #s ≠ n → ψ s = 0
  simp [or_iff_not_imp_left]

lemma total_eq (n : ℕ) [NeZero n] (U : ℝ) :
    total (site (2 * n)) mixing dispersion U (2 * n) = hamiltonian (2 * n) U - polarisedEnergy n • 1 := by
  have e : polarisedEnergy n = ∑ x ∈ range (2 * n), if x % 2 = 0 then 0 else -dispersion * (1 + 2 * mixing ^ 2) := by
    rw [sum_mul_range]; simp [sum_range_succ, polarisedEnergy]; /-> ⊢ dispersion * (1 + 2 * mixing ^ 2) * ↑n = ↑n * (dispersion * (1 + 2 * mixing ^ 2)) -/ ring
  rw [e, total, hamiltonian, ← Equiv.sum_comp (Equiv.addRight 1), sum_smul, sum_range, sum_range, ← sum_sub_distrib]
  --> ⊢ ∑ i, ham (site (2 * n)) mixing dispersion U (↑i % 2) ↑i = ∑ x, ((if Even ↑((Equiv.addRight 1) x) then -dispersion • orbital (-mixing) ((Equiv.addRight 1) x) else orbital mixing ((Equiv.addRight 1) x)) + U • (number ((Equiv.addRight 1) x) 0 * number ((Equiv.addRight 1) x) 1) - (if ↑x % 2 = 0 then 0 else -dispersion * (1 + 2 * mixing ^ 2)) • 1)
  refine sum_congr rfl fun x _ => ?_
  --> x : Fin (2 * n);  x✝ : x ∈ univ  ⊢ ham (site (2 * n)) mixing dispersion U (↑x % 2) ↑x = … - …
  have s0 : Fin.ofNat (2 * n) x = x := by simp
  have s1 : Fin.ofNat (2 * n) (x + 1) = x + 1 := by ext; /-> ⊢ ↑(Fin.ofNat (2 * n) (↑x + 1)) = ↑(x + 1) -/ simp [Fin.val_add]
  have s2 : Fin.ofNat (2 * n) (x + 2) = x + 1 + 1 := by ext; /-> ⊢ ↑(Fin.ofNat (2 * n) (↑x + 2)) = ↑(x + 1 + 1) -/ simp [Fin.val_add]
  have p : Even (x + 1).val ↔ ¬x.val % 2 = 0 := by
    simp [Nat.even_iff, Fin.val_add]; /-> ⊢ (↑x + 1) % 2 = 0 ↔ ↑x % 2 = 1 -/ omega
  simp only [ham, dbl_number ((site_car _).self _), Equiv.coe_addRight, p]
  --> ⊢ (if ↑x % 2 = 0 then 1 else -dispersion) • kin (site (2 * n)) mixing (↑x % 2) ↑x + U • (star (site (2 * n) (↑x + 1) 0) * site (2 * n) (↑x + 1) 0 * (star (site (2 * n) (↑x + 1) 1) * site (2 * n) (↑x + 1) 1)) = (if ¬↑x % 2 = 0 then -dispersion • orbital (-mixing) (x + 1) else orbital mixing (x + 1)) + U • (number (x + 1) 0 * number (x + 1) 1) - …
  by_cases h : x.val % 2 = 0 <;>
  · simp only [h, kin, hop, orb, site, s0, s1, s2, orbital, number, star_operator, Fin.sum_univ_two, Pi.add_apply,
      Pi.smul_apply, add_sub_cancel_right, if_true, if_false, not_true, not_false_iff]
    module

lemma total_mean (n : ℕ) [NeZero n] (U : ℝ) {ψ} (h : IsState n ψ) :
    ψ ⬝ᵥ total (site (2 * n)) mixing dispersion U (2 * n) *ᵥ ψ = mean (hamiltonian (2 * n) U) ψ - polarisedEnergy n := by
  have : ψ ⬝ᵥ ψ = 1 := by simpa only [dotProduct, sq] using h.2
  simp [total_eq, Matrix.sub_mulVec, Matrix.smul_mulVec, this, mean]

/-- If any state is below the polarised ones, so is a highest-weight state that isn't polarised. -/
lemma exists_highest {ν s U : ℝ} {n : ℕ} {ψ} (hL : 5 ≤ L) (hs : 0 ≤ s) (hU : 0 ≤ U) (hn : ∀ s, s.card ≠ n → ψ s = 0)
    (h : ψ ⬝ᵥ total (site L) ν s U L *ᵥ ψ < 0) :
    ∃ φ, φ ≠ 0 ∧ φ ⬝ᵥ total (site L) ν s U L *ᵥ φ < 0 ∧ (spin (site L) L 0 0 + spin (site L) L 1 1) *ᵥ φ = (n : ℝ) • φ ∧
      spin (site L) L 0 1 *ᵥ φ = 0 ∧ φ ⬝ᵥ φ ≤ φ ⬝ᵥ spin (site L) L 1 1 *ᵥ φ := by
  have cm σ τ := commute_total (site_car L) (by omega) (site_per L) σ τ ν s U
  --> cm : ∀ (σ τ : Fin 2), Commute (spin (site L) L σ τ) (total (site L) ν s U L)
  have pol φ := polarised_nonneg (π := rep _) (ν := ν) (ψ := .toLp 2 φ) (site_car L) hL (site_per L) hs hU
  --> pol : ∀ (φ : (i : Finset (Fin L × Fin 2)) → (fun x => ℝ) i), (ex (rep (Finset (Fin L × Fin 2))) (WithLp.toLp 2 φ)) (spin (site L) L 1 1) = 0 → 0 ≤ (ex (rep (Finset (Fin L × Fin 2))) (WithLp.toLp 2 φ)) (total (site L) ν s U L)
  have st := star_total (C := site L) (ν := ν) (s := s) (U := U) (L := L)
  --> st : star (total (site L) ν s U L) = total (site L) ν s U L
  simp only [ex_rep] at pol
  --> pol : ∀ (φ : Finset (Fin L × Fin 2) → ℝ), φ ⬝ᵥ spin (site L) L 1 1 *ᵥ φ = 0 → 0 ≤ φ ⬝ᵥ total (site L) ν s U L *ᵥ φ
  generalize total (site L) ν s U L = T at *
  --> T : Operator (Fin L);  h : ψ ⬝ᵥ T *ᵥ ψ < 0;  cm : ∀ (σ τ : Fin 2), Commute (spin (site L) L σ τ) T
  --> st : star T = T
  --> pol : ∀ (φ : Finset (Fin L × Fin 2) → ℝ), φ ⬝ᵥ spin (site L) L 1 1 *ᵥ φ = 0 → 0 ≤ φ ⬝ᵥ T *ᵥ φ
  --> ⊢ ∃ φ, φ ≠ 0 ∧ φ ⬝ᵥ T *ᵥ φ < 0 ∧ …
  have keep σ a b (h : T a b ≠ 0) : count σ a = count σ b := by
    have d : spin (site L) L σ σ = Matrix.diagonal fun s => (count σ s : ℝ) :=
      Matrix.ext_iff_mulVec.2 fun ψ => funext fun s => by rw [spin_apply, Matrix.mulVec_diagonal]
    have := congrFun₂ (cm σ σ).eq a b
    --> this : (spin (site L) L σ σ * T) a b = (T * spin (site L) L σ σ) a b
    rw [d, Matrix.diagonal_mul, Matrix.mul_diagonal, mul_comm] at this
    --> this : T a b * ↑(count σ a) = T a b * ↑(count σ b)
    exact_mod_cast mul_left_cancel₀ h this
  have proj (f : ℕ → ℕ → ℝ) : Commute (Matrix.diagonal fun s => f (count 0 s) (count 1 s)) T := by
    ext a b
    --> a b : Finset (Fin L × Fin 2)
    --> ⊢ (… * T) a b = (T * Matrix.diagonal fun s => f (count 0 s) (count 1 s)) a b
    rw [Matrix.diagonal_mul, Matrix.mul_diagonal, mul_comm]
    --> ⊢ T a b * f (count 0 a) (count 1 a) = T a b * f (count 0 b) (count 1 b)
    by_cases h : T a b = 0
    --> h : T a b = 0
    · simp [h]
    --> h : ¬T a b = 0
    · rw [keep 0 a b h, keep 1 a b h]
  obtain ⟨e, v, e0, v0, hv, hvn⟩ : ∃ (e : ℝ) (v : _ → ℝ), e < 0 ∧ v ≠ 0 ∧ T *ᵥ v = e • v ∧ ∀ s, s.card ≠ n → v s = 0 := by
    have c := proj fun a b => if a + b = n then 1 else 0
    --> c : Commute (Matrix.diagonal fun s => if count 0 s + count 1 s = n then 1 else 0) T
    simp only [count_add] at c
    --> c : Commute (Matrix.diagonal fun s => if #s = n then 1 else 0) T
    set P : Operator (Fin L) := Matrix.diagonal fun s => if s.card = n then 1 else 0
    have fix v (h : ∀ s, s.card ≠ n → v s = 0) : P *ᵥ v = v := by
      ext s; rw [Matrix.mulVec_diagonal]; split_ifs with k; /-> hs : 0 ≤ s✝;  s : Finset (Fin L × Fin 2);  k : #s = n  ⊢ 1 * v s = v s -/ exacts [one_mul _, by simp [h s k]]
    have herm : (T * P).IsHermitian := by
      show star (T * P) = _
      --> ⊢ star (T * P) = T * P
      rw [star_mul, st, star_operator, Matrix.diagonal_transpose]; /-> ⊢ (Matrix.diagonal fun s => if #s = n then 1 else 0) * T = T * P -/ exact c.eq
    obtain ⟨i, hi⟩ : ∃ i, herm.eigenvalues i < 0 := by
      by_contra! k
      --> k : ∀ (i : Finset (Fin L × Fin 2)), 0 ≤ herm.eigenvalues i  ⊢ False
      have := (herm.posSemidef_iff_eigenvalues_nonneg.2 k).dotProduct_mulVec_nonneg ψ
      --> this : 0 ≤ star ψ ⬝ᵥ (T * P) *ᵥ ψ
      rw [← Matrix.mulVec_mulVec, fix ψ hn] at this
      --> this : 0 ≤ star ψ ⬝ᵥ T *ᵥ ψ
      exact h.not_ge this
    have ev := herm.mulVec_eigenvectorBasis i
    --> ev : (T * P) *ᵥ (herm.eigenvectorBasis i).ofLp = herm.eigenvalues i • (herm.eigenvectorBasis i).ofLp
    have supp s (k : s.card ≠ n) : (herm.eigenvectorBasis i).ofLp s = 0 := by
      generalize (herm.eigenvectorBasis i).ofLp = v, herm.eigenvalues i = e at *
      --> v : (i : Finset (Fin L × Fin 2)) → (fun x => ℝ) i;  e : ℝ;  hi : e < 0;  ev : (T * P) *ᵥ v = e • v
      --> ⊢ v s = 0
      have := congrFun ev s
      --> this : ((T * P) *ᵥ v) s = (e • v) s
      rw [← c.eq, ← Matrix.mulVec_mulVec, Matrix.mulVec_diagonal] at this
      --> this : (if #s = n then 1 else 0) * (T *ᵥ v) s = (e • v) s
      simpa [k, hi.ne] using this
    rw [← Matrix.mulVec_mulVec, fix _ supp] at ev
    --> ev : T *ᵥ (herm.eigenvectorBasis i).ofLp = herm.eigenvalues i • (herm.eigenvectorBasis i).ofLp
    exact ⟨_, _, hi, by simpa using herm.eigenvectorBasis.orthonormal.ne_zero i, ev, supp⟩
  --> e : ℝ;  v : Finset (Fin L × Fin 2) → ℝ;  e0 : e < 0;  v0 : v ≠ 0;  hv : T *ᵥ v = e • v
  --> hvn : ∀ (s : Finset (Fin L × Fin 2)), #s ≠ n → v s = 0
  obtain ⟨k, φ, φ0, hT, hN, hk⟩ : ∃ (k : ℕ) (φ : _ → ℝ), φ ≠ 0 ∧ T *ᵥ φ = e • φ ∧
      (spin (site L) L 0 0 + spin (site L) L 1 1) *ᵥ φ = (n : ℝ) • φ ∧ spin (site L) L 1 1 *ᵥ φ = (k : ℝ) • φ := by
    obtain ⟨a, ha⟩ := Function.ne_iff.1 v0
    --> a : Finset (Fin L × Fin 2);  ha : v a ≠ 0 a
    have c := proj fun _ b => if b = count 1 a then 1 else 0
    --> c : Commute (Matrix.diagonal fun s => if count 1 s = count 1 a then 1 else 0) T
    refine ⟨count 1 a, (Matrix.diagonal fun s => if count 1 s = count 1 a then 1 else 0) *ᵥ v,
      Function.ne_iff.2 ⟨a, by simpa [Matrix.mulVec_diagonal] using ha⟩, ?_,
      (electrons_iff L n _).2 fun s h => by simp [Matrix.mulVec_diagonal, hvn s h], funext fun s => ?_⟩
    --> ⊢ T *ᵥ (Matrix.diagonal fun s => if count 1 s = count 1 a then 1 else 0) *ᵥ v = e • (Matrix.diagonal fun s => if count 1 s = count 1 a then 1 else 0) *ᵥ v
    · rw [Matrix.mulVec_mulVec, ← c.eq, ← Matrix.mulVec_mulVec, hv, Matrix.mulVec_smul]
    --> hs : 0 ≤ s✝;  s : Finset (Fin L × Fin 2)
    --> ⊢ (spin (site L) L 1 1 *ᵥ (Matrix.diagonal fun s => if count 1 s = count 1 a then 1 else 0) *ᵥ v) s = (↑(count 1 a) • (Matrix.diagonal fun s => if count 1 s = count 1 a then 1 else 0) *ᵥ v) s
    · simp only [spin_apply, Pi.smul_apply, Matrix.mulVec_diagonal]
      --> ⊢ ↑(count 1 s) * ((if count 1 s = count 1 a then 1 else 0) * v s) = ↑(count 1 a) • ((if count 1 s = count 1 a then 1 else 0) * v s)
      split_ifs with h <;> simp [h]
  --> k : ℕ;  φ : Finset (Fin L × Fin 2) → ℝ;  φ0 : φ ≠ 0;  hT : T *ᵥ φ = e • φ
  --> hN : (spin (site L) L 0 0 + spin (site L) L 1 1) *ᵥ φ = ↑n • φ
  --> hk : spin (site L) L 1 1 *ᵥ φ = ↑k • φ
  have neg φ (φ0 : φ ≠ 0) (hT : T *ᵥ φ = e • φ) : φ ⬝ᵥ T *ᵥ φ < 0 := by
    rw [hT, dotProduct_smul]; /-> ⊢ e • (φ ⬝ᵥ φ) < 0 -/ exact mul_neg_of_neg_of_pos e0 (dot_pos φ0)
  induction k generalizing φ with
  --> hk : spin (site L) L 1 1 *ᵥ φ = ↑0 • φ
  | zero => exact absurd (pol φ (by simp [hk])) (neg φ φ0 hT).not_ge
  | succ k ih =>
    --> ih : ∀ (φ : Finset (Fin L × Fin 2) → ℝ), φ ≠ 0 → T *ᵥ φ = e • φ → (spin (site L) L 0 0 + spin (site L) L 1 1) *ᵥ φ = ↑n • φ → spin (site L) L 1 1 *ᵥ φ = ↑k • φ → ∃ φ, φ ≠ 0 ∧ φ ⬝ᵥ T *ᵥ φ < 0 ∧ (spin (site L) L 0 0 + spin (site L) L 1 1) *ᵥ φ = ↑n • φ ∧ spin (site L) L 0 1 *ᵥ φ = 0 ∧ φ ⬝ᵥ φ ≤ φ ⬝ᵥ spin (site L) L 1 1 *ᵥ φ
    --> hk : spin (site L) L 1 1 *ᵥ φ = ↑(k + 1) • φ
    by_cases top : spin (site L) L 0 1 *ᵥ φ = 0
    --> top : spin (site L) L 0 1 *ᵥ φ = 0
    · refine ⟨φ, φ0, neg φ φ0 hT, hN, top, ?_⟩
      --> ⊢ φ ⬝ᵥ φ ≤ φ ⬝ᵥ spin (site L) L 1 1 *ᵥ φ
      rw [hk, dotProduct_smul]
      --> ⊢ φ ⬝ᵥ φ ≤ ↑(k + 1) • (φ ⬝ᵥ φ)
      exact le_mul_of_one_le_left (dot_pos φ0).le (by simp)
    --> top : ¬spin (site L) L 0 1 *ᵥ φ = 0
    have r := spin_raise (site_car L) (by omega) (site_per L)
    --> r : ∀ (σ : Fin 2), spin (site L) L σ σ * spin (site L) L 0 1 = spin (site L) L 0 1 * spin (site L) L σ σ + (if σ = 0 then 1 else -1) • spin (site L) L 0 1
    refine ih _ top ?_ ?_ ?_
    --> ⊢ T *ᵥ spin (site L) L 0 1 *ᵥ φ = e • spin (site L) L 0 1 *ᵥ φ
    · rw [Matrix.mulVec_mulVec, ← (cm 0 1).eq, ← Matrix.mulVec_mulVec, hT, Matrix.mulVec_smul]
    --> ⊢ (spin (site L) L 0 0 + spin (site L) L 1 1) *ᵥ spin (site L) L 0 1 *ᵥ φ = ↑n • spin (site L) L 0 1 *ᵥ φ
    · rw [← Matrix.mulVec_smul, ← hN, Matrix.mulVec_mulVec, Matrix.mulVec_mulVec]
      --> ⊢ (… * spin (site L) L 0 1) *ᵥ φ = (spin (site L) L 0 1 * (spin (site L) L 0 0 + spin (site L) L 1 1)) *ᵥ φ
      congr 1
      --> ⊢ … * spin (site L) L 0 1 = spin (site L) L 0 1 * …
      normal_order [r]
    --> ⊢ spin (site L) L 1 1 *ᵥ spin (site L) L 0 1 *ᵥ φ = ↑k • spin (site L) L 0 1 *ᵥ φ
    · rw [Matrix.mulVec_mulVec, r, Matrix.add_mulVec, ← Matrix.mulVec_mulVec, hk, Matrix.mulVec_smul, Matrix.smul_mulVec,
        if_neg one_ne_zero]
      --> ⊢ ↑(k + 1) • spin (site L) L 0 1 *ᵥ φ + -1 • spin (site L) L 0 1 *ᵥ φ = ↑k • spin (site L) L 0 1 *ᵥ φ
      push_cast; /-> ⊢ (↑k + 1) • spin (site L) L 0 1 *ᵥ φ + -1 • spin (site L) L 0 1 *ᵥ φ = ↑k • spin (site L) L 0 1 *ᵥ φ -/ module

theorem Certificate.ground {ν s U : ℝ} (c : Certificate ν s U) (h0 : 0 < ν) (hν : |ν| ≤ 4) (hs : 0 ≤ s) (hU : 0 ≤ U) :
    ∀ᶠ n : ℕ in Filter.atTop, ∀ [NeZero n], ∀ ψ, (∀ s, s.card ≠ n → ψ s = 0) →
      0 ≤ ψ ⬝ᵥ total (site (2 * n)) ν s U (2 * n) *ᵥ ψ := by
  obtain ⟨B, θ, θ0, θ1, near⟩ := c.near h0 hν
  --> B θ : ℝ;  θ0 : 0 ≤ θ;  θ1 : θ < 1
  have lim := ((tendsto_pow_const_mul_const_pow_of_lt_one 17 θ0 θ1).const_mul
    ((100 * KP ν * (1 + |ν|⁻¹)) ^ 2 * 16 ^ 17 * B)).comp (Nat.tendsto_div_const_atTop (n := 4) (by omega))
  --> lim : Filter.Tendsto ((fun x => (100 * KP ν * (1 + |ν|⁻¹)) ^ 2 * 16 ^ 17 * B * (↑x ^ 17 * θ ^ x)) ∘ fun x => x / 4) Filter.atTop (nhds ((100 * KP ν * (1 + |ν|⁻¹)) ^ 2 * 16 ^ 17 * B * 0))
  filter_upwards [lim.eventually_lt_const (u := 1) (by simp), Filter.eventually_ge_atTop 16] with n small hn _ ψ hψ
  --> n : ℕ
  --> small : ((fun x => (100 * KP ν * (1 + |ν|⁻¹)) ^ 2 * 16 ^ 17 * B * (↑x ^ 17 * θ ^ x)) ∘ fun x => x / 4) n < 1
  --> hn : 16 ≤ n;  ψ : Finset (Fin (2 * n) × Fin 2) → ℝ
  --> hψ : ∀ (s : Finset (Fin (2 * n) × Fin 2)), #s ≠ n → ψ s = 0
  by_contra! neg
  --> neg : ψ ⬝ᵥ total (site (2 * n)) ν s U (2 * n) *ᵥ ψ < 0  ⊢ False
  obtain ⟨φ, φ0, en, num, top, down⟩ := exists_highest (2 * n) (by omega) hs hU hψ neg
  --> φ : Finset (Fin (2 * n) × Fin 2) → ℝ;  φ0 : φ ≠ 0
  --> en : φ ⬝ᵥ total (site (2 * n)) ν s U (2 * n) *ᵥ φ < 0
  --> num : (spin (site (2 * n)) (2 * n) 0 0 + spin (site (2 * n)) (2 * n) 1 1) *ᵥ φ = ↑n • φ
  --> top : spin (site (2 * n)) (2 * n) 0 1 *ᵥ φ = 0
  --> down : φ ⬝ᵥ φ ≤ φ ⬝ᵥ spin (site (2 * n)) (2 * n) 1 1 *ᵥ φ
  obtain ⟨a, ha⟩ : ∃ a : ℝ, n * (a ^ 2 * (φ ⬝ᵥ φ)) = 1 := by
    have := dot_pos φ0
    --> this : 0 < φ ⬝ᵥ φ
    have : (0 : ℝ) < n := by positivity
    exact ⟨√(n * (φ ⬝ᵥ φ))⁻¹, by rw [Real.sq_sqrt (by positivity)]; /-> ⊢ ↑n * ((↑n * φ ⬝ᵥ φ)⁻¹ * φ ⬝ᵥ φ) = 1 -/ field_simp⟩
  have sc O : ex (rep _) (.toLp 2 (a • φ)) O = a ^ 2 * (φ ⬝ᵥ O *ᵥ φ) := by
    rw [ex_rep, Matrix.mulVec_smul, dotProduct_smul, smul_dotProduct]; simp only [smul_eq_mul]; /-> ⊢ a * (a * φ ⬝ᵥ O *ᵥ φ) = a ^ 2 * φ ⬝ᵥ O *ᵥ φ -/ ring
  --> sc : ∀ (O : Matrix (Finset (Fin (2 * n) × Fin 2)) (Finset (Fin (2 * n) × Fin 2)) ℝ), (ex (rep (Finset (Fin (2 * n) × Fin 2))) (WithLp.toLp 2 (a • φ))) O = a ^ 2 * φ ⬝ᵥ O *ᵥ φ
  let C (x : ℕ) (σ : Fin 2) (t : Fin n) := site (2 * n) (2 * t + x) σ
  have hC : CAR (2 * n) C := fun x y => ⟨fun σ τ => funext fun t => (site_car _ _ _).cc σ τ, fun σ τ => funext fun t =>
    ((site_car _ _ _).cast (if_congr ⟨Nat.ModEq.add_left_cancel' _, Nat.ModEq.add_left _⟩ rfl rfl)).cs σ τ⟩
  have per x : C (x + 2 * n) = C x := by simp only [C, ← add_assoc, site_per]
  have sp σ τ t : spin C (2 * n) σ τ t = spin (site (2 * n)) (2 * n) σ τ := by
    rw [spin, Finset.sum_apply, spin, ← sum_shift (f := fun x => star (site _ x σ) * site _ x τ) (by simp [site_per]) (2 * t)]
    --> ⊢ ∑ c ∈ range (2 * n), (star (C c σ) * C c τ) t = ∑ x ∈ range (2 * n), star (site (2 * n) (x + 2 * ↑t) σ) * site (2 * n) (x + 2 * ↑t) τ
    simp only [add_comm _ (2 * t.val)]; /-> ⊢ … = ∑ x ∈ range (2 * n), star (site (2 * n) (2 * ↑t + x) σ) * site (2 * n) (2 * ↑t + x) τ -/ rfl
  have cells (f : ℕ → ℝ) : ∑ t : Fin n, f (2 * t + 0) + ∑ t : Fin n, f (2 * t + 1) = ∑ x ∈ range (2 * n), f x := by
    rw [sum_mul_range, sum_range, ← sum_add_distrib]; /-> ⊢ ∑ x, (f (2 * ↑x + 0) + f (2 * ↑x + 1)) = ∑ i, ∑ s ∈ range 2, f (2 * ↑i + s) -/ simp [sum_range_succ]
  obtain ⟨η, nr, hη⟩ := near (π := (rep _).comp (copies n _)) (k := n / 4) (ψ := .toLp 2 fun p => (a • φ) p.1) hC
    (by omega) (by omega)
    (by
      --> ⊢ ‖WithLp.toLp 2 fun p => (a • φ) p.1‖ = 1
      rw [← pow_eq_one_iff_of_nonneg (norm_nonneg _) two_ne_zero, ← ex_one ((rep _).comp (copies n _)), ex_copies]
      --> ⊢ ∑ t, (ex (rep (Finset (Fin (2 * n) × Fin 2))) (WithLp.toLp 2 (a • φ))) (1 t) = 1
      simpa only [sc, Pi.one_apply, Matrix.one_mulVec, sum_const, card_univ, Fintype.card_fin, nsmul_eq_mul] using ha)
    (by
      --> ⊢ Uniform ((rep (Finset (Fin (2 * n) × Fin 2) × Fin n)).comp (copies n (Finset (Fin (2 * n) × Fin 2)))) C (WithLp.toLp 2 fun p => (a • φ) p.1)
      refine ⟨⟨⟨⟨⟨⟨fun f t => f (t + 1), rfl⟩, fun _ _ => rfl⟩, rfl, fun _ _ => rfl⟩, fun _ => rfl⟩, fun _ => rfl⟩,
        fun x σ => funext fun t => ?_, fun f => ?_⟩
      --> x : ℕ;  σ : Fin 2;  t : Fin n
      --> ⊢ { toFun := fun f t => f (t + 1), map_one' := ⋯, map_mul' := ⋯, map_zero' := ⋯, map_add' := ⋯, commutes' := ⋯, map_star' := ⋯ } (C x σ) t = C (x + 2) σ t
      · refine congrArg (annihilate · σ) (Fin.ext ?_)
        --> ⊢ ↑(Fin.ofNat (2 * n) (2 * ↑(t + 1) + x)) = ↑(Fin.ofNat (2 * n) (2 * ↑t + (x + 2)))
        have : (t + 1).val ≡ t + 1 [MOD n] := by simp [Nat.ModEq, Fin.val_add]
        exact Eq.trans ((this.mul_left' 2).add_right x) (congrArg (· % (2 * n)) (by ring))
      --> f : Fin n → Operator (Fin (2 * n))
      --> ⊢ (ex … …) ({ toFun := fun f t => f (t + 1), map_one' := ⋯, map_mul' := ⋯, map_zero' := ⋯, map_add' := ⋯, commutes' := ⋯, map_star' := ⋯ } f) = (ex ((rep (Finset (Fin (2 * n) × Fin 2) × Fin n)).comp (copies n (Finset (Fin (2 * n) × Fin 2)))) (WithLp.toLp 2 fun p => (a • φ) p.1)) f
      · rw [ex_copies, ex_copies]
        --> ⊢ ∑ t, (ex (rep (Finset (Fin (2 * n) × Fin 2))) (WithLp.toLp 2 (a • φ))) (… f t) = ∑ t, (ex (rep (Finset (Fin (2 * n) × Fin 2))) (WithLp.toLp 2 (a • φ))) (f t)
        exact Equiv.sum_comp (Equiv.addRight 1) fun t => ex (rep _) (.toLp 2 (a • φ)) (f t))
    (by
      --> ⊢ (ex ((rep (Finset (Fin (2 * n) × Fin 2) × Fin n)).comp (copies n (Finset (Fin (2 * n) × Fin 2)))) (WithLp.toLp 2 fun p => (a • φ) p.1)) (ham C ν s U 0 0) + (ex ((rep (Finset (Fin (2 * n) × Fin 2) × Fin n)).comp (copies n (Finset (Fin (2 * n) × Fin 2)))) (WithLp.toLp 2 fun p => (a • φ) p.1)) (ham C ν s U 1 1) ≤ 0
      have := cells fun x => ex (rep _) (.toLp 2 (a • φ)) (ham (site (2 * n)) ν s U (x % 2) x)
      --> this : ∑ t, (ex (rep (Finset (Fin (2 * n) × Fin 2))) (WithLp.toLp 2 (a • φ))) (ham (site (2 * n)) ν s U ((2 * ↑t + 0) % 2) (2 * ↑t + 0)) + ∑ t, (ex (rep (Finset (Fin (2 * n) × Fin 2))) (WithLp.toLp 2 (a • φ))) (ham (site (2 * n)) ν s U ((2 * ↑t + 1) % 2) (2 * ↑t + 1)) = ∑ x ∈ range (2 * n), (ex (rep (Finset (Fin (2 * n) × Fin 2))) (WithLp.toLp 2 (a • φ))) (ham (site (2 * n)) ν s U (x % 2) x)
      simp only [Nat.mul_add_mod, Nat.reduceMod] at this
      --> this : ∑ x, … (ham (site (2 * n)) ν s U 0 (2 * ↑x + 0)) + ∑ x, … (ham (site (2 * n)) ν s U 1 (2 * ↑x + 1)) = …
      rw [ex_copies, ex_copies]
      --> ⊢ ∑ t, (ex (rep (Finset (Fin (2 * n) × Fin 2))) (WithLp.toLp 2 (a • φ))) (ham C ν s U 0 0 t) + ∑ t, (ex (rep (Finset (Fin (2 * n) × Fin 2))) (WithLp.toLp 2 (a • φ))) (ham C ν s U 1 1 t) ≤ 0
      refine this.trans_le ?_
      --> ⊢ ∑ x ∈ range (2 * n), … (ham (site (2 * n)) ν s U (x % 2) x) ≤ 0
      rw [← map_sum, sc]
      --> ⊢ a ^ 2 * φ ⬝ᵥ (∑ x ∈ range (2 * n), ham (site (2 * n)) ν s U (x % 2) x) *ᵥ φ ≤ 0
      exact mul_nonpos_of_nonneg_of_nonpos (sq_nonneg a) en.le)
    (by
      --> ⊢ (ex ((rep (Finset (Fin (2 * n) × Fin 2) × Fin n)).comp (copies n (Finset (Fin (2 * n) × Fin 2)))) (WithLp.toLp 2 fun p => (a • φ) p.1)) (hop (C 0) (C 0)) + (ex ((rep (Finset (Fin (2 * n) × Fin 2) × Fin n)).comp (copies n (Finset (Fin (2 * n) × Fin 2)))) (WithLp.toLp 2 fun p => (a • φ) p.1)) (hop (C 1) (C 1)) = 1
      rw [ex_copies, ex_copies]
      --> ⊢ ∑ t, (ex (rep (Finset (Fin (2 * n) × Fin 2))) (WithLp.toLp 2 (a • φ))) (hop (C 0) (C 0) t) + ∑ t, (ex (rep (Finset (Fin (2 * n) × Fin 2))) (WithLp.toLp 2 (a • φ))) (hop (C 1) (C 1) t) = 1
      refine (cells fun x => ex (rep _) (.toLp 2 (a • φ)) (hop (site (2 * n) x) (site (2 * n) x))).trans ?_
      --> ⊢ ∑ x ∈ range (2 * n), … (hop (site (2 * n) x) (site (2 * n) x)) = 1
      rw [← map_sum, sc]
      --> ⊢ a ^ 2 * φ ⬝ᵥ (∑ x ∈ range (2 * n), hop (site (2 * n) x) (site (2 * n) x)) *ᵥ φ = 1
      simp only [hop, sum_add_distrib]
      --> ⊢ a ^ 2 * φ ⬝ᵥ (∑ x ∈ range (2 * n), star (site (2 * n) x 0) * site (2 * n) x 0 + ∑ x ∈ range (2 * n), star (site (2 * n) x 1) * site (2 * n) x 1) *ᵥ φ = 1
      rw [← spin, ← spin, num, dotProduct_smul, smul_eq_mul]
      --> ⊢ a ^ 2 * (↑n * φ ⬝ᵥ φ) = 1
      linarith)
  --> η : ℝ
  --> nr : Near ((rep (Finset (Fin (2 * n) × Fin 2) × Fin n)).comp (copies n (Finset (Fin (2 * n) × Fin 2)))) (2 * n) C ν (WithLp.toLp 2 fun p => (a • φ) p.1) η
  --> hη : η ^ 2 ≤ B * θ ^ (n / 4)
  have := nr.gap h0.ne' (by omega) per
    (by rw [StarAlgHom.comp_apply, rep_apply, copies_apply]; simp only [sp, Matrix.mulVec_smul, top, smul_zero]; /-> ⊢ (WithLp.toLp 2 fun p => 0 p.1) = 0 -/ rfl)
    (by
      --> ⊢ 1 ≤ (ex ((rep (Finset (Fin (2 * n) × Fin 2) × Fin n)).comp (copies n (Finset (Fin (2 * n) × Fin 2)))) (WithLp.toLp 2 fun p => (a • φ) p.1)) (spin C (2 * n) 1 1)
      rw [ex_copies, ← ha]
      --> ⊢ ↑n * (a ^ 2 * φ ⬝ᵥ φ) ≤ ∑ t, (ex (rep (Finset (Fin (2 * n) × Fin 2))) (WithLp.toLp 2 (a • φ))) (spin C (2 * n) 1 1 t)
      simp only [sp, sc, sum_const, card_univ, Fintype.card_fin, nsmul_eq_mul]
      --> ⊢ ↑n * (a ^ 2 * φ ⬝ᵥ φ) ≤ ↑n * (a ^ 2 * φ ⬝ᵥ spin (site (2 * n)) (2 * n) 1 1 *ᵥ φ)
      gcongr)
  --> this : 1 ≤ (100 * KP ν * (1 + |ν|⁻¹)) ^ 2 * ↑(2 * n) ^ 17 * η ^ 2
  have le : ((2 * n : ℕ) : ℝ) ≤ 16 * (n / 4 : ℕ) := by exact_mod_cast (by omega : 2 * n ≤ 16 * (n / 4))
  grw [le, hη] at this
  --> this : 1 ≤ (100 * KP ν * (1 + |ν|⁻¹)) ^ 2 * (16 * ↑(n / 4)) ^ 17 * (B * θ ^ (n / 4))
  exact small.not_ge (this.trans_eq (by simp only [Function.comp]; /-> ⊢ (100 * KP ν * (1 + |ν|⁻¹)) ^ 2 * (16 * ↑(n / 4)) ^ 17 * (B * θ ^ (n / 4)) = (100 * KP ν * (1 + |ν|⁻¹)) ^ 2 * 16 ^ 17 * B * (↑(n / 4) ^ 17 * θ ^ (n / 4)) -/ ring))

theorem claim_of_certificate {b : ℝ} (hb : 0 < b) (c : Certificate mixing dispersion (1 / b)) : Claim b := by
  intro U hU hUb
  --> U : ℝ;  hU : 0 < U;  hUb : 1 / U ≤ b
  --> ⊢ ∀ᶠ (n : ℕ) in Filter.atTop, ∀ [inst : NeZero n] (ψ : Finset (Fin (2 * n) × Fin 2) → ℝ), IsState n ψ → polarisedEnergy n ≤ mean (hamiltonian (2 * n) U) ψ
  filter_upwards [c.ground (by norm_num [mixing]) (by norm_num [mixing, abs_le]) (by norm_num [dispersion])
    (by positivity)] with n h _ ψ hψ
  --> n : ℕ
  --> h : ∀ [inst : NeZero n] (ψ : Finset (Fin (2 * n) × Fin 2) → ℝ), (∀ (s : Finset (Fin (2 * n) × Fin 2)), #s ≠ n → ψ s = 0) → 0 ≤ ψ ⬝ᵥ total (site (2 * n)) mixing dispersion (1 / b) (2 * n) *ᵥ ψ
  --> ψ : Finset (Fin (2 * n) × Fin 2) → ℝ;  hψ : IsState n ψ
  rw [← sub_nonneg, ← total_mean n U hψ]
  --> ⊢ 0 ≤ ψ ⬝ᵥ total (site (2 * n)) mixing dispersion U (2 * n) *ᵥ ψ
  refine (h ψ hψ.1).trans ?_
  --> ⊢ ψ ⬝ᵥ total (site (2 * n)) mixing dispersion (1 / b) (2 * n) *ᵥ ψ ≤ …
  simp only [← ex_rep, total, ham, map_sum, map_add, map_smul, dbl, ex_sq, smul_eq_mul]
  have := (one_div_le hU hb).1 hUb
  --> this : 1 / b ≤ U  ⊢ (long)
  gcongr

end Tasaki
end

/-! ## The upper bound, from a matrix product state -/
noncomputable section
namespace Tasaki
variable {A : Type} [Ring A] [StarRing A] [Algebra ℝ A] [StarModule ℝ A]
variable {H : Type} [NormedAddCommGroup H] [InnerProductSpace ℝ H] [FiniteDimensional ℝ H]

def mm (n : ℕ) (P Q : Mat) : Mat := fun i a => ∑ j ∈ range n, P i j * Q j a
lemma app_mm (n k P Q) (v : ℕ → H) : app k (mm n P Q) v = app n P (app k Q v) := by
  ext i; simp only [app, mm, sum_smul, smul_sum, mul_smul]; /-> i : ℕ  ⊢ ∑ i_1 ∈ range k, ∑ x ∈ range n, P i x • Q x i_1 • v i_1 = ∑ i_1 ∈ range n, ∑ x ∈ range k, P i i_1 • Q i_1 x • v x -/ exact sum_comm
lemma app_congr {n K} {u v : ℕ → H} (h : ∀ i < n, u i = v i) : app n K u = app n K v :=
  funext fun a => sum_congr rfl fun i hi => by rw [h i (mem_range.1 hi)]
def two (D : ℕ → ℕ) (B : ℕ → Mat) (l : ℕ) : Mat := mm (4 * D (1 - l)) (pad 4 (B l)) (B (1 - l))
def three (D : ℕ → ℕ) (B : ℕ → Mat) (l : ℕ) : Mat := mm (4 * D l) (pad 4 (two D B l)) (B l)

structure Trial (ν s U : ℝ) where
  D : ℕ → ℕ
  (B h Y : ℕ → Mat)
  q : ℕ → ℕ → ℕ
  ε : ℝ
  ε0 : 0 < ε
  D0 : 0 < D 0
  iso : ∀ l < 2, ∀ a < D (1 - l), ∀ b < D (1 - l), ∑ i ∈ range (4 * D l), B l i a * B l i b = delta a b
  charge : ∀ l < 2, ∀ i < 4 * D l, ∀ a < D (1 - l), B l i a ≠ 0 → q l (i / 4) + l = electrons (i % 4) + q (1 - l) a
  h_rep : ∀ l < 2, Represents (fun C x => ham C ν s U l x) (h l)
  energy : ∀ l < 2, Psd (D (1 - l)) (Y (1 - l) - diag (fun _ => ε) - conj (4 * D l) (B l) (pad 4 (Y l)) -
    conj (64 * D l) (three D B l) (onSites 64 (fun _ => 1) fun _ => h l))

variable (π : A →⋆ₐ[ℝ] (H →L[ℝ] H)) (L : ℕ) (C : ℕ → Fin 2 → A)
/-- The states of `N` electrons in which the sites before `x` are empty. -/
def sector (x : ℕ) (N : ℝ) : Submodule ℝ H where
  carrier := {v | (∀ y < x, ∀ σ, π (C y σ) v = 0) ∧ π (spin C L 0 0 + spin C L 1 1) v = N • v}
  zero_mem' := by simp
  add_mem' h h' := ⟨fun y hy σ => by simp [h.1 y hy, h'.1 y hy], by rw [(π _).map_add, h.2, h'.2, smul_add]⟩
  smul_mem' t v h := ⟨fun y hy σ => by simp [h.1 y hy], by rw [(π _).map_smul, h.2, smul_comm]⟩

def Trial.state {ν s U} (T : Trial ν s U) (Ω : H) : ℕ → ℕ → ℕ → H
  | 0, _, m => if m = 0 then Ω else 0
  | k + 1, x, m => ∑ t ∈ range 4,
      π (star (Rs (C x) t)) (app (T.D (1 - x % 2)) (T.B (x % 2)) (state T Ω k (x + 1)) (4 * m + t))

variable {π L C}
lemma create_mem (hC : CAR L C) (per : ∀ x, C (x + L) = C x) {x t N v} (hx : x < L) (ht : t < 4)
    (h : v ∈ sector π L C (x + 1) N) : π (star (Rs (C x) t)) v ∈ sector π L C x (N + electrons t) := by
  constructor
  --> ⊢ ∀ y < x, ∀ (σ : Fin 2), (π (C y σ)) ((π (star (Rs (C x) t))) v) = 0
  · intro y hy σ
    --> y : ℕ;  hy : y < x;  σ : Fin 2
    have := congrArg star (Rs_far_star (hC.ne hy.ne' hx (by omega)) σ ht)
    --> this : star (Rs (C x) t * star (C y σ)) = star (parity t • (star (C y σ) * Rs (C x) t))
    simp only [star_mul, star_star, star_smul] at this
    --> this : C y σ * star (Rs (C x) t) = star (parity t) • (star (Rs (C x) t) * C y σ)
    rw [← act_mul, this]; /-> ⊢ (π (star (parity t) • (star (Rs (C x) t) * C y σ))) v = 0 -/ simp [h.1 y (by omega)]
  --> ⊢ (π (spin C L 0 0 + spin C L 1 1)) ((π (star (Rs (C x) t))) v) = (N + ↑(electrons t)) • (π (star (Rs (C x) t))) v
  · have t0 := turns_site hC (by omega) per 0 0 x
    --> t0 : Turns (spin C L 0 0) 0 0 (C x)
    have t1 := turns_site hC (by omega) per 1 1 x
    --> t1 : Turns (spin C L 1 1) 1 1 (C x)
    have h2 := h.2
    --> h2 : (π (spin C L 0 0 + spin C L 1 1)) v = N • v
    obtain ⟨G, hG⟩ : ∃ G, G = spin C L 0 0 + spin C L 1 1 := ⟨_, rfl⟩
    have a : ∀ σ, G * C x σ = C x σ * G - C x σ := by
      rw [Fin.forall_fin_two]; /-> ⊢ G * C x 0 = C x 0 * G - C x 0 ∧ G * C x 1 = C x 1 * G - C x 1 -/ constructor <;> normal_order [hG, t0.1, t1.1]
    have b : ∀ σ, G * star (C x σ) = star (C x σ) * G + star (C x σ) := by
      rw [Fin.forall_fin_two]; /-> ⊢ G * star (C x 0) = star (C x 0) * G + star (C x 0) ∧ G * star (C x 1) = star (C x 1) * G + star (C x 1) -/ constructor <;> normal_order [hG, t0.2, t1.2]
    have a' σ z : G * (C x σ * z) = _ := (mul_assoc _ _ _).symm.trans (congrArg (· * z) (a σ))
    --> a' : ∀ (σ : Fin 2) (z : A), G * (C x σ * z) = (C x σ * G - C x σ) * z
    have b' σ z : G * (star (C x σ) * z) = _ := (mul_assoc _ _ _).symm.trans (congrArg (· * z) (b σ))
    --> b' : ∀ (σ : Fin 2) (z : A), G * (star (C x σ) * z) = (star (C x σ) * G + star (C x σ)) * z
    have : G * star (Rs (C x) t) = star (Rs (C x) t) * G + (electrons t : ℝ) • star (Rs (C x) t) := by
      interval_cases t <;> simp [Rs, rm, electrons] <;> normal_order [a, b, a', b']
    rw [← hG] at h2 ⊢
    --> h2 : (π G) v = N • v
    --> ⊢ (π G) ((π (star (Rs (C x) t))) v) = (N + ↑(electrons t)) • (π (star (Rs (C x) t))) v
    rw [← act_mul, this]; /-> ⊢ (π (star (Rs (C x) t) * G + ↑(electrons t) • star (Rs (C x) t))) v = … -/ simp [h2, add_smul]

lemma remove_create {u : Fin 2 → A} (h : Anti u u 1) {v : H} (hv : ∀ σ, π (u σ) v = 0) {s t} (hs : s < 4) (ht : t < 4) :
    π (Rs u s) (π (star (Rs u t)) v) = if s = t then v else 0 := by
  have : Rs u s * star (Rs u t) = (if s = t then 1 else 0 : ℝ) • (1 - hop u u + dbl u) := by
    interval_cases s <;> interval_cases t <;> simp [Rs, rm] <;> one_site h
  rw [← act_mul, this]; /-> ⊢ (π ((if s = t then 1 else 0) • (1 - hop u u + dbl u))) v = if s = t then v else 0 -/ split_ifs <;> simp [hop, dbl, hv]

lemma grow_ex (hC : CAR L C) {x O} (hO : O ∈ future C (x + 1)) (v : H) :
    ex π v O = ∑ s ∈ range 4, ex π (π (Rs (C x) s) v) O := by
  rw [ex_def, ← Rs_inner (π := π) hC x]
  --> ⊢ ∑ s ∈ range 4, ⟪(π (Rs (C x) s)) v, (π (Rs (C x) s)) ((π O) v)⟫ = ∑ s ∈ range 4, (ex π ((π (Rs (C x) s)) v)) O
  exact sum_congr rfl fun s _ => by rw [ex_def, ← act_mul, ← act_mul, (future_Rs hO x.lt_succ_self s).eq]

lemma fill (hC : CAR L C) (per : ∀ x, C (x + L) = C x) (j : ℕ) : ∀ x N v, j ≤ x → x ≤ L → v ∈ sector π L C x N →
    ∃ w ∈ sector π L C 0 (N + j), ∀ O ∈ future C x, ex π w O = ex π v O := by
  induction j with
  --> ⊢ ∀ (x : ℕ) (N : ℝ) (v : H), 0 ≤ x → x ≤ L → v ∈ sector π L C x N → ∃ w ∈ sector π L C 0 (N + ↑0), …
  | zero => exact fun x N v _ _ h => ⟨v, ⟨by simp, by simpa using h.2⟩, fun _ _ => rfl⟩
  | succ j ih =>
    --> ih : ∀ (x : ℕ) (N : ℝ) (v : H), j ≤ x → x ≤ L → v ∈ sector π L C x N → ∃ w ∈ sector π L C 0 (N + ↑j), ∀ O ∈ future C x, (ex π w) O = (ex π v) O
    --> ⊢ ∀ (x : ℕ) (N : ℝ) (v : H), j + 1 ≤ x → x ≤ L → v ∈ sector π L C x N → ∃ w ∈ sector π L C 0 (N + ↑(j + 1)), …
    rintro (_ | x) N v h1 h2 h
    --> N : ℝ;  v : H;  h1 : j + 1 ≤ 0;  h2 : 0 ≤ L;  h : v ∈ sector π L C 0 N
    --> ⊢ ∃ w ∈ sector π L C 0 (N + ↑(j + 1)), ∀ O ∈ future C 0, (ex π w) O = (ex π v) O
    · omega
    --> x : ℕ;  N : ℝ;  v : H;  h1 : j + 1 ≤ x + 1;  h2 : x + 1 ≤ L;  h : v ∈ sector π L C (x + 1) N
    --> ⊢ ∃ w ∈ sector π L C 0 (N + ↑(j + 1)), ∀ O ∈ future C (x + 1), (ex π w) O = (ex π v) O
    obtain ⟨w, hw, e⟩ := ih x _ _ (by omega) (by omega) (create_mem hC per (t := 1) h2 (by omega) h)
    --> w : H;  hw : w ∈ sector π L C 0 (N + ↑(electrons 1) + ↑j)
    --> e : ∀ O ∈ future C x, (ex π w) O = (ex π ((π (star (Rs (C x) 1))) v)) O
    refine ⟨w, by convert hw using 2; simp [electrons]; ring, fun O hO => ?_⟩
    --> O : A;  hO : O ∈ future C (x + 1)
    rw [e O (future_mono hO x.le_succ), grow_ex hC hO]
    --> ⊢ ∑ s ∈ range 4, (ex π ((π (Rs (C x) s)) ((π (star (Rs (C x) 1))) v))) O = (ex π v) O
    simp [sum_range_succ, remove_create (hC.self x) (h.1 x x.lt_succ_self), ex_def]

lemma bd_ham (hC : CAR L C) {ν : ℝ} (hν : |ν| ≤ 4) (s U l x) : Bd π (ham C ν s U l x) ((1 + |s|) * 300 + |U|) := by
  have o := hC.bd_orb (π := π) (ν := if l = 0 then ν else -ν) (by split_ifs <;> simpa) x
  --> o : ∀ (σ : Fin 2), Bd π (orb C (if l = 0 then ν else -ν) x σ) 10
  have p := ((hC.self (x + 1)).bd (π := π) 0).mul ((hC.self (x + 1)).bd 1)
  --> p : Bd π (C (x + 1) 0 * C (x + 1) 1) (1 * 1)
  refine ((((Bd.hop o o).sub (Bd.one.smul (d := 100) ?_)).smul (d := 1 + |s|) ?_).add
    ((p.star.mul p).smul le_rfl)).mono (by norm_num)
  --> ⊢ |if l = 0 then 0 else 1 + 2 * ν ^ 2| ≤ 100
  · rw [abs_le] at *; /-> hν : -4 ≤ ν ∧ ν ≤ 4  ⊢ (-100 ≤ if l = 0 then 0 else 1 + 2 * ν ^ 2) ∧ (if l = 0 then 0 else 1 + 2 * ν ^ 2) ≤ 100 -/ split_ifs <;> constructor <;> nlinarith
  --> ⊢ |if l = 0 then 1 else -s| ≤ 1 + |s|
  · split_ifs <;> simp

theorem Trial.short {ν s U : ℝ} (T : Trial ν s U) (hν : |ν| ≤ 4) {P k : ℕ} (hP : ∀ m < T.D 0, T.q 0 m ≤ P)
    (hL : L = 2 * P + 2 * k + 2) (hC : CAR L C) (per : ∀ x, C (x + L) = C x) {Ω : H} (h1 : ‖Ω‖ = 1)
    (vac : ∀ x σ, π (C x σ) Ω = 0) (h : ∀ w ∈ sector π L C 0 (L / 2 : ℕ), 0 ≤ ex π w (total C ν s U L)) :
    2 * k * T.ε ≤ (2 * P + 2) * ((1 + |s|) * 300 + |U|) + 2 * size (T.D 0) (T.Y 0) := by
  obtain ⟨φ, last, step⟩ : ∃ φ : ℕ → ℕ → H, (∀ m, φ L m = if m = 0 then Ω else 0) ∧ ∀ x < L, ∀ m, φ x m =
      ∑ t ∈ range 4, π (star (Rs (C x) t)) (app (T.D (1 - x % 2)) (T.B (x % 2)) (φ (x + 1)) (4 * m + t)) :=
    ⟨fun x => T.state π C Ω (L - x) x, by simp [state], fun x hx m => by
      --> x : ℕ;  hx : x < L;  m : ℕ
      --> ⊢ (fun x => state π C T Ω (L - x) x) x m = ∑ t ∈ range 4, (π (star (Rs (C x) t))) (app (T.D (1 - x % 2)) (T.B (x % 2)) ((fun x => state π C T Ω (L - x) x) (x + 1)) (4 * m + t))
      simp only [show L - x = L - (x + 1) + 1 by omega, state]⟩
  have par x : (x + 1) % 2 = 1 - x % 2 := by omega
  have L2 : L % 2 = 0 := by omega
  have mem x (hx : x ≤ L) : ∀ m < T.D (x % 2),
      φ x m ∈ sector π L C x ((L / 2 : ℕ) - (x / 2 : ℕ) + T.q (x % 2) m - T.q 0 0) := by
    induction hx using Nat.decreasingInduction with
    | self =>
      --> ⊢ ∀ m < T.D (L % 2), φ L m ∈ sector π L C L (↑(L / 2) - ↑(L / 2) + ↑(T.q (L % 2) m) - ↑(T.q 0 0))
      intro m _
      --> m : ℕ;  a✝ : m < T.D (L % 2)
      rw [last]; split_ifs with e
      --> e : m = 0  ⊢ Ω ∈ sector π L C L (↑(L / 2) - ↑(L / 2) + ↑(T.q (L % 2) m) - ↑(T.q 0 0))
      exacts [⟨fun y _ => vac y, by simp [e, L2, spin, vac]⟩, zero_mem _]
    | of_succ x hx ih =>
      --> hx : x < L
      --> ih : ∀ m < T.D ((x + 1) % 2), φ (x + 1) m ∈ sector π L C (x + 1) (↑(L / 2) - ↑((x + 1) / 2) + ↑(T.q ((x + 1) % 2) m) - ↑(T.q 0 0))
      intro m hm
      --> m : ℕ;  hm : m < T.D (x % 2)
      simp only [step x hx, app, map_sum, map_smul]
      --> ⊢ ∑ t ∈ range 4, ∑ x_1 ∈ range (T.D (1 - x % 2)), T.B (x % 2) (4 * m + t) x_1 • (π (star (Rs (C x) t))) (φ (x + 1) x_1) ∈ …
      refine sum_mem fun t ht => sum_mem fun a ha => ?_
      --> t : ℕ;  ht : t ∈ range 4;  a : ℕ;  ha : a ∈ range (T.D (1 - x % 2))
      --> ⊢ T.B (x % 2) (4 * m + t) a • (π (star (Rs (C x) t))) (φ (x + 1) a) ∈ …
      rw [mem_range] at ht ha
      --> ht : t < 4;  ha : a < T.D (1 - x % 2)
      by_cases z : T.B (x % 2) (4 * m + t) a = 0
      --> z : T.B (x % 2) (4 * m + t) a = 0
      · simp [z]
      --> z : ¬T.B (x % 2) (4 * m + t) a = 0
      have e := T.charge _ (x.mod_lt two_pos) _ (by omega) a ha z
      --> e : T.q (x % 2) ((4 * m + t) / 4) + x % 2 = electrons ((4 * m + t) % 4) + T.q (1 - x % 2) a
      rw [divk m ht, modk m ht] at e
      --> e : T.q (x % 2) m + x % 2 = electrons t + T.q (1 - x % 2) a
      rw [par] at ih
      --> ih : ∀ m < T.D (1 - x % 2), φ (x + 1) m ∈ sector π L C (x + 1) (↑(L / 2) - ↑((x + 1) / 2) + ↑(T.q (1 - x % 2) m) - ↑(T.q 0 0))
      refine Submodule.smul_mem _ _ ?_
      --> ⊢ (π (star (Rs (C x) t))) (φ (x + 1) a) ∈ sector π L C x (↑(L / 2) - ↑(x / 2) + ↑(T.q (x % 2) m) - ↑(T.q 0 0))
      convert create_mem hC per hx ht (ih a ha) using 2
      --> ⊢ … - ↑(T.q 0 0) = ↑(L / 2) - ↑((x + 1) / 2) + ↑(T.q (1 - x % 2) a) - ↑(T.q 0 0) + ↑(electrons t)
      have e := congrArg (Nat.cast (R := ℝ)) e
      --> e : ↑(T.q (x % 2) m + x % 2) = ↑(electrons t + T.q (1 - x % 2) a)
      rw [show (x + 1) / 2 = x / 2 + x % 2 by omega]
      --> ⊢ … = ↑(L / 2) - ↑(x / 2 + x % 2) + ↑(T.q (1 - x % 2) a) - ↑(T.q 0 0) + ↑(electrons t)
      push_cast at e ⊢; /-> e : ↑(T.q (x % 2) m) + ↑(x % 2) = ↑(electrons t) + ↑(T.q (1 - x % 2) a)  ⊢ … = ↑(L / 2) - (↑(x / 2) + ↑(x % 2)) + ↑(T.q (1 - x % 2) a) - ↑(T.q 0 0) + ↑(electrons t) -/ linarith
  have g1 x (hx : x < L) i (hi : i < 4 * T.D (x % 2)) :
      grow π C x (φ x) i = app (T.D (1 - x % 2)) (T.B (x % 2)) (φ (x + 1)) i := by
    have z i σ : π (C x σ) (app (T.D (1 - x % 2)) (T.B (x % 2)) (φ (x + 1)) i) = 0 := by
      rw [app, map_sum]
      --> ⊢ ∑ x_1 ∈ range (T.D (1 - x % 2)), (π (C x σ)) (T.B (x % 2) i x_1 • φ (x + 1) x_1) = 0
      exact sum_eq_zero fun a ha => by simp [(mem (x + 1) hx a (by simpa [par] using ha)).1 x]
    rw [grow, step x hx, map_sum, sum_congr rfl fun t ht =>
      remove_create (hC.self x) (z _) (i.mod_lt four_pos) (mem_range.1 ht)]
    --> ⊢ (∑ t ∈ range 4, if i % 4 = t then app (T.D (1 - x % 2)) (T.B (x % 2)) (φ (x + 1)) (4 * (i / 4) + t) else 0) = …
    simp [i.mod_lt four_pos, Nat.div_add_mod]
  have g2 x (hx : x < L) n v K (e : ∀ i < n, v i = app (T.D (x % 2)) K (φ x) i) i (hi : i < 4 * n) :
      grow π C x v i = app (T.D (1 - x % 2)) (mm (4 * T.D (x % 2)) (pad 4 K) (T.B (x % 2))) (φ (x + 1)) i := by
    rw [app_mm, ← app_congr (g1 x hx), app_pad four_pos, grow, e _ (by omega)]
    --> ⊢ (π (Rs (C x) (i % 4))) (app (T.D (x % 2)) K (φ x) (i / 4)) = app (T.D (x % 2)) K (fun m => grow π C x (φ x) (4 * m + i % 4)) (i / 4)
    simp only [grow_apply (i.mod_lt four_pos), app, map_sum, map_smul]
  have keep y (hy : y ≤ L) O (hO : O ∈ future C y) x (hx : x ≤ y) :
      ∑ m ∈ range (T.D (x % 2)), ex π (φ x m) O = ∑ m ∈ range (T.D (y % 2)), ex π (φ y m) O := by
    induction hx using Nat.decreasingInduction with
    --> ⊢ ∑ m ∈ range (T.D (y % 2)), (ex π (φ y m)) O = ∑ m ∈ range (T.D (y % 2)), (ex π (φ y m)) O
    | self => rfl
    | of_succ x hx ih =>
      --> hx : x < y
      --> ih : ∑ m ∈ range (T.D ((x + 1) % 2)), (ex π (φ (x + 1) m)) O = ∑ m ∈ range (T.D (y % 2)), (ex π (φ y m)) O
      have e := bf_app (n := T.D (1 - x % 2)) (Y := diag fun _ => 1) (u := φ (x + 1))
        (v := fun a => π O (φ (x + 1) a)) (4 * T.D (x % 2)) (T.B (x % 2))
      --> e : bf (4 * T.D (x % 2)) (diag fun x => 1) (app (T.D (1 - x % 2)) (T.B (x % 2)) (φ (x + 1))) (app (T.D (1 - x % 2)) (T.B (x % 2)) fun a => (π O) (φ (x + 1) a)) = bf (T.D (1 - x % 2)) (conj (4 * T.D (x % 2)) (T.B (x % 2)) (diag fun x => 1)) (φ (x + 1)) fun a => (π O) (φ (x + 1) a)
      replace e := e.trans (bf_congr (Z := diag fun _ => 1) fun a ha b hb => by
        --> a : ℕ;  ha : a < T.D (1 - x % 2);  b : ℕ;  hb : b < T.D (1 - x % 2)
        --> ⊢ conj (4 * T.D (x % 2)) (T.B (x % 2)) (diag fun x => 1) a b = diag (fun x => 1) a b
        refine Eq.trans ?_ (T.iso _ (x.mod_lt two_pos) a ha b hb)
        --> ⊢ … = ∑ i ∈ range (4 * T.D (x % 2)), T.B (x % 2) i a * T.B (x % 2) i b
        exact sum_congr rfl fun i hi => by simp [diag, mem_range.1 hi])
      --> e : … = bf (T.D (1 - x % 2)) (diag fun x => 1) (φ (x + 1)) fun a => (π O) (φ (x + 1) a)
      rw [bf_diag, bf_diag] at e
      --> e : ∑ i ∈ range (4 * T.D (x % 2)), 1 * ⟪app (T.D (1 - x % 2)) (T.B (x % 2)) (φ (x + 1)) i, app (T.D (1 - x % 2)) (T.B (x % 2)) (fun a => (π O) (φ (x + 1) a)) i⟫ = ∑ i ∈ range (T.D (1 - x % 2)), 1 * ⟪φ (x + 1) i, (π O) (φ (x + 1) i)⟫
      simp only [one_mul] at e
      --> e : ∑ x_1 ∈ range (4 * T.D (x % 2)), ⟪app (T.D (1 - x % 2)) (T.B (x % 2)) (φ (x + 1)) x_1, app (T.D (1 - x % 2)) (T.B (x % 2)) (fun a => (π O) (φ (x + 1) a)) x_1⟫ = ∑ x_1 ∈ range (T.D (1 - x % 2)), ⟪φ (x + 1) x_1, (π O) (φ (x + 1) x_1)⟫
      rw [← ih, par, sum_congr rfl fun m _ => grow_ex hC (future_mono hO hx) _, ← sum_div_mod]
      --> ⊢ ∑ i ∈ range (4 * T.D (x % 2)), (ex π ((π (Rs (C x) (i % 4))) (φ x (i / 4)))) O = ∑ m ∈ range (T.D (1 - x % 2)), (ex π (φ (x + 1) m)) O
      refine Eq.trans (sum_congr rfl fun i hi => ?_) e
      --> i : ℕ;  hi : i ∈ range (4 * T.D (x % 2))
      --> ⊢ … = ⟪app (T.D (1 - x % 2)) (T.B (x % 2)) (φ (x + 1)) i, app (T.D (1 - x % 2)) (T.B (x % 2)) (fun a => (π O) (φ (x + 1) a)) i⟫
      rw [← grow, g1 x (by omega) i (mem_range.1 hi)]
      --> ⊢ (ex π (app (T.D (1 - x % 2)) (T.B (x % 2)) (φ (x + 1)) i)) O = …
      simp only [ex_def, app, map_sum, map_smul]
  have norm x (hx : x ≤ L) : ∑ m ∈ range (T.D (x % 2)), ‖φ x m‖ ^ 2 = 1 := by
    have := keep L le_rfl 1 (one_mem _) x hx
    --> this : ∑ m ∈ range (T.D (x % 2)), (ex π (φ x m)) 1 = ∑ m ∈ range (T.D (L % 2)), (ex π (φ L m)) 1
    simp only [ex_one] at this
    --> this : ∑ x_1 ∈ range (T.D (x % 2)), ‖φ x x_1‖ ^ 2 = ∑ x ∈ range (T.D (L % 2)), ‖φ L x‖ ^ 2
    rw [this, L2, sum_eq_single_of_mem 0 (mem_range.2 T.D0) fun m _ h => by simp [last, h]]
    --> ⊢ ‖φ L 0‖ ^ 2 = 1
    simp [last, h1]
  let pot x := bf (T.D (x % 2)) (T.Y (x % 2)) (φ x) (φ x)
  have bulk x (h0 : 2 * P ≤ x) (hx : x + 3 ≤ L) :
      ∑ m ∈ range (T.D 0), ex π (φ (2 * P) m) (ham C ν s U (x % 2) x) ≤ pot (x + 1 + 2) - pot (x + 2) - T.ε := by
    have r := T.h_rep _ (x.mod_lt two_pos) hC hx
    --> r : Loc C x ((fun {A} [Ring A] [StarRing A] [Algebra ℝ A] C x_1 => ham C ν s U (x % 2) x_1) C x) (T.h (x % 2))
    have a := keep x (by omega) _ r.mem _ h0
    --> a : ∑ m ∈ range (T.D (2 * P % 2)), (ex π (φ (2 * P) m)) ((fun {A} [Ring A] [StarRing A] [Algebra ℝ A] C x_1 => ham C ν s U (x % 2) x_1) C x) = ∑ m ∈ range (T.D (x % 2)), (ex π (φ x m)) ((fun {A} [Ring A] [StarRing A] [Algebra ℝ A] C x_1 => ham C ν s U (x % 2) x_1) C x)
    have b := win3_onSites (π := π) hC (fun _ => r) (T.D (x % 2)) (fun _ => 1) (φ x)
    --> b : bf (64 * T.D (x % 2)) (onSites 64 (fun x => 1) fun x_1 => T.h (x % 2)) (win3 π C x (φ x)) (win3 π C x (φ x)) = observe π (T.D (x % 2)) (fun x => 1) (fun x_1 => (fun {A} [Ring A] [StarRing A] [Algebra ℝ A] C x_2 => ham C ν s U (x % 2) x_2) C x) (φ x)
    have w := g2 (x + 2) (by omega) _ _ _ (by
      --> ⊢ ∀ i < ?m.1838, ?m.1839 i = app (T.D ((x + 2) % 2)) ?m.1840 (φ (x + 2)) i
      simpa only [show 1 - (x + 1) % 2 = (x + 2) % 2 by omega] using
        g2 (x + 1) (by omega) _ _ _ (by simpa only [← par] using g1 x (by omega)))
    --> w : ∀ i < 4 * (4 * (4 * T.D (x % 2))), grow π C (x + 2) (grow π C (x + 1) (grow π C x (φ x))) i = app (T.D (1 - (x + 2) % 2)) (mm (4 * T.D ((x + 2) % 2)) (pad 4 (mm (4 * T.D ((x + 1) % 2)) (pad 4 (T.B (x % 2))) (T.B ((x + 1) % 2)))) (T.B ((x + 2) % 2))) (φ (x + 2 + 1)) i
    have w1 := g1 (x + 2) (by omega)
    --> w1 : ∀ i < 4 * T.D ((x + 2) % 2), grow π C (x + 2) (φ (x + 2)) i = app (T.D (1 - (x + 2) % 2)) (T.B ((x + 2) % 2)) (φ (x + 2 + 1)) i
    have n := norm (x + 1 + 2) hx
    --> n : ∑ m ∈ range (T.D ((x + 1 + 2) % 2)), ‖φ (x + 1 + 2) m‖ ^ 2 = 1
    simp only [Nat.add_mod_right, par x, show ∀ n, 4 * (4 * (4 * n)) = 64 * n by omega] at w w1 n
    --> w : ∀ i < 64 * T.D (x % 2), … = app (T.D (1 - x % 2)) (mm (4 * T.D (x % 2)) (pad 4 (mm (4 * T.D (1 - x % 2)) (pad 4 (T.B (x % 2))) (T.B (1 - x % 2)))) (T.B (x % 2))) (φ (x + 2 + 1)) i
    --> w1 : ∀ i < 4 * T.D (x % 2), grow π C (x + 2) (φ (x + 2)) i = app (T.D (1 - x % 2)) (T.B (x % 2)) (φ (x + 2 + 1)) i
    --> n : ∑ x_1 ∈ range (T.D (1 - x % 2)), ‖φ (x + 1 + 2) x_1‖ ^ 2 = 1
    have e := (T.energy _ (x.mod_lt two_pos)).lift (φ (x + 2 + 1))
    --> e : 0 ≤ bf (T.D (1 - x % 2)) ((T.Y (1 - x % 2) - diag fun x => T.ε) - conj (4 * T.D (x % 2)) (T.B (x % 2)) (pad 4 (T.Y (x % 2))) - conj (64 * T.D (x % 2)) (three T.D T.B (x % 2)) (onSites 64 (fun x => 1) fun x_1 => T.h (x % 2))) (φ (x + 2 + 1)) (φ (x + 2 + 1))
    rw [bf_sub, bf_sub, bf_sub, ← bf_app, ← bf_app, three, two, ← bf_congr_vec w w, ← bf_congr_vec w1 w1, bf_diag,
      ← mul_sum, bf_pad] at e
    have p : ∑ t ∈ range 4, bf (T.D (x % 2)) (T.Y (x % 2)) (fun m => grow π C (x + 2) (φ (x + 2)) (4 * m + t))
        (fun m => grow π C (x + 2) (φ (x + 2)) (4 * m + t)) = pot (x + 2) := by
      simp only [pot, bf, Nat.add_mod_right]
      --> ⊢ ∑ t ∈ range 4, ∑ x_1 ∈ range (T.D (x % 2)), ∑ x_2 ∈ range (T.D (x % 2)), T.Y (x % 2) x_1 x_2 * ⟪grow π C (x + 2) (φ (x + 2)) (4 * x_1 + t), grow π C (x + 2) (φ (x + 2)) (4 * x_2 + t)⟫ = ∑ x_1 ∈ range (T.D (x % 2)), ∑ x_2 ∈ range (T.D (x % 2)), T.Y (x % 2) x_1 x_2 * ⟪φ (x + 2) x_1, φ (x + 2) x_2⟫
      rw [← sum_comm_cycle]
      --> ⊢ ∑ x_1 ∈ range (T.D (x % 2)), ∑ y ∈ range (T.D (x % 2)), ∑ z ∈ range 4, T.Y (x % 2) x_1 y * ⟪grow π C (x + 2) (φ (x + 2)) (4 * x_1 + z), grow π C (x + 2) (φ (x + 2)) (4 * y + z)⟫ = …
      refine sum_congr rfl fun i _ => sum_congr rfl fun j _ => ?_
      --> i : ℕ;  x✝¹ : i ∈ range (T.D (x % 2));  j : ℕ;  x✝ : j ∈ range (T.D (x % 2))
      --> ⊢ ∑ z ∈ range 4, T.Y (x % 2) i j * ⟪grow π C (x + 2) (φ (x + 2)) (4 * i + z), grow π C (x + 2) (φ (x + 2)) (4 * j + z)⟫ = T.Y (x % 2) i j * ⟪φ (x + 2) i, φ (x + 2) j⟫
      rw [← Rs_inner (π := π) hC (x + 2), mul_sum]
      --> ⊢ … = ∑ i_1 ∈ range 4, T.Y (x % 2) i j * ⟪(π (Rs (C (x + 2)) i_1)) (φ (x + 2) i), (π (Rs (C (x + 2)) i_1)) (φ (x + 2) j)⟫
      exact sum_congr rfl fun s hs => by simp only [grow_apply (mem_range.1 hs)]
    simp only [win3, win2, observe, one_mul] at b
    --> b : bf (64 * T.D (x % 2)) … (grow π C (x + 2) (grow π C (x + 1) (grow π C x (φ x)))) (grow π C (x + 2) (grow π C (x + 1) (grow π C x (φ x)))) = ∑ x_1 ∈ range (T.D (x % 2)), (ex π (φ x x_1)) (ham C ν s U (x % 2) x)
    simp only [real_inner_self_eq_norm_sq, p, b, ← a, Nat.mul_mod_right] at e
    --> e : 0 ≤ bf (T.D (1 - x % 2)) (T.Y (1 - x % 2)) (φ (x + 2 + 1)) (φ (x + 2 + 1)) - T.ε * ∑ x_1 ∈ range (T.D (1 - x % 2)), ‖φ (x + 2 + 1) x_1‖ ^ 2 - pot (x + 2) - ∑ x_1 ∈ range (T.D 0), (ex π (φ (2 * P) x_1)) (ham C ν s U (x % 2) x)
    rw [n] at e
    --> e : 0 ≤ … - T.ε * 1 - pot (x + 2) - …
    simp only [pot, Nat.add_mod_right, par x] at e ⊢
    --> e : 0 ≤ … - bf (T.D (x % 2)) (T.Y (x % 2)) (φ (x + 2)) (φ (x + 2)) - …
    --> ⊢ … ≤ bf (T.D (1 - x % 2)) (T.Y (1 - x % 2)) (φ (x + 1 + 2)) (φ (x + 1 + 2)) - bf (T.D (x % 2)) (T.Y (x % 2)) (φ (x + 2)) (φ (x + 2)) - T.ε
    linarith
  have bp x (hx : x ≤ L) (e : x % 2 = 0) : |pot x| ≤ size (T.D 0) (T.Y 0) * 1 := by
    rw [← e, ← norm x hx]
    --> ⊢ |pot x| ≤ size (T.D (x % 2)) (T.Y (x % 2)) * ∑ m ∈ range (T.D (x % 2)), ‖φ x m‖ ^ 2
    exact bf_bound fun i hi => single_le_sum (f := fun m => ‖φ x m‖ ^ 2) (fun _ _ => sq_nonneg _) (mem_range.2 hi)
  set b := (1 + |s|) * 300 + |U|
  --> ⊢ 2 * ↑k * T.ε ≤ (2 * ↑P + 2) * b + 2 * size (T.D 0) (T.Y 0)
  have each m (hm : m ∈ range (T.D 0)) : 0 ≤ (2 * P + 2) * b * ‖φ (2 * P) m‖ ^ 2 +
      ∑ i ∈ range (2 * k), ex π (φ (2 * P) m) (ham C ν s U ((2 * P + i) % 2) (2 * P + i)) := by
    rw [mem_range] at hm
    --> hm : m < T.D 0
    have q1 := hP m hm
    --> q1 : T.q 0 m ≤ P
    have q2 := hP 0 T.D0
    --> q2 : T.q 0 0 ≤ P
    obtain ⟨w, hw, e⟩ := fill hC per (P + T.q 0 0 - T.q 0 m) (2 * P) _ _ (by omega) (by omega)
      (mem (2 * P) (by omega) m (by simpa using hm))
    --> w : H
    --> hw : w ∈ sector π L C 0 (↑(L / 2) - ↑(2 * P / 2) + ↑(T.q (2 * P % 2) m) - ↑(T.q 0 0) + ↑(P + T.q 0 0 - T.q 0 m))
    --> e : ∀ O ∈ future C (2 * P), (ex π w) O = (ex π (φ (2 * P) m)) O
    refine (h w (by convert hw using 2; rw [Nat.cast_sub (by omega)]; simp; ring)).trans ?_
    --> ⊢ (ex π w) (total C ν s U L) ≤ …
    have edge l x : ex π w (ham C ν s U l x) ≤ b * ‖φ (2 * P) m‖ ^ 2 := by
      rw [← ex_one π, ← e 1 (one_mem _), ex_one, ex_def]
      --> ⊢ ⟪w, (π (ham C ν s U l x)) w⟫ ≤ b * ‖w‖ ^ 2
      grw [real_inner_le_norm, (bd_ham hC hν s U l x).apply le_rfl]
      --> ⊢ ‖w‖ * (((1 + |s|) * 300 + |U|) * ‖w‖) ≤ b * ‖w‖ ^ 2
      exact le_of_eq (by ring)
    rw [total, map_sum, hL, sum_range_add, sum_range_add, sum_congr rfl fun i (hi : i ∈ range (2 * k)) =>
      e _ (future_mono (T.h_rep _ (Nat.mod_lt _ two_pos) hC (by rw [mem_range] at hi; omega)).mem (Nat.le_add_right _ i))]
    --> ⊢ ∑ x ∈ range (2 * P), (ex π w) (ham C ν s U (x % 2) x) + ∑ i ∈ range (2 * k), (ex π (φ (2 * P) m)) ((fun {A} [Ring A] [StarRing A] [Algebra ℝ A] C x => ham C ν s U ((2 * P + i) % 2) x) C (2 * P + i)) + ∑ x ∈ range 2, (ex π w) (ham C ν s U ((2 * P + 2 * k + x) % 2) (2 * P + 2 * k + x)) ≤ …
    refine (add_le_add (add_le_add (sum_le_sum fun x _ => edge _ _) le_rfl) (sum_le_sum fun x _ => edge _ _)).trans_eq ?_
    --> ⊢ ∑ i ∈ range (2 * P), b * ‖φ (2 * P) m‖ ^ 2 + … + ∑ i ∈ range 2, b * ‖φ (2 * P) m‖ ^ 2 = …
    simp only [sum_const, card_range, nsmul_eq_mul]; push_cast; /-> ⊢ 2 * ↑P * (b * ‖φ (2 * P) m‖ ^ 2) + ∑ x ∈ range (2 * k), (ex π (φ (2 * P) m)) (ham C ν s U ((2 * P + x) % 2) (2 * P + x)) + 2 * (b * ‖φ (2 * P) m‖ ^ 2) = … + ∑ x ∈ range (2 * k), (ex π (φ (2 * P) m)) (ham C ν s U ((2 * P + x) % 2) (2 * P + x)) -/ ring
  have total := sum_nonneg each
  --> total : 0 ≤ ∑ i ∈ range (T.D 0), ((2 * ↑P + 2) * b * ‖φ (2 * P) i‖ ^ 2 + ∑ i_1 ∈ range (2 * k), (ex π (φ (2 * P) i)) (ham C ν s U ((2 * P + i_1) % 2) (2 * P + i_1)))
  have n := norm (2 * P) (by omega)
  --> n : ∑ m ∈ range (T.D (2 * P % 2)), ‖φ (2 * P) m‖ ^ 2 = 1
  rw [Nat.mul_mod_right] at n
  --> n : ∑ m ∈ range (T.D 0), ‖φ (2 * P) m‖ ^ 2 = 1
  rw [sum_add_distrib, ← mul_sum, n, sum_comm] at total
  --> total : 0 ≤ (2 * ↑P + 2) * b * 1 + ∑ y ∈ range (2 * k), ∑ x ∈ range (T.D 0), (ex π (φ (2 * P) x)) (ham C ν s U ((2 * P + y) % 2) (2 * P + y))
  have tel := sum_le_sum fun i (hi : i ∈ range (2 * k)) => bulk (2 * P + i) (by omega) (by rw [mem_range] at hi; /-> i : ℕ;  hi : i < 2 * k  ⊢ 2 * P + i + 3 ≤ L -/ omega)
  --> tel : ∑ i ∈ range (2 * k), ∑ m ∈ range (T.D 0), (ex π (φ (2 * P) m)) (ham C ν s U ((2 * P + i) % 2) (2 * P + i)) ≤ ∑ i ∈ range (2 * k), (pot (2 * P + i + 1 + 2) - pot (2 * P + i + 2) - T.ε)
  rw [sum_sub_distrib, sum_const, card_range, nsmul_eq_mul] at tel
  --> tel : … ≤ ∑ x ∈ range (2 * k), (pot (2 * P + x + 1 + 2) - pot (2 * P + x + 2)) - ↑(2 * k) * T.ε
  have t := sum_range_sub (fun i => pot (2 * P + i + 2)) (2 * k)
  --> t : ∑ i ∈ range (2 * k), (pot (2 * P + (i + 1) + 2) - pot (2 * P + i + 2)) = pot (2 * P + 2 * k + 2) - pot (2 * P + 0 + 2)
  simp only [← add_assoc] at t
  --> t : ∑ x ∈ range (2 * k), (pot (2 * P + x + 1 + 2) - pot (2 * P + x + 2)) = …
  push_cast at tel
  --> tel : … ≤ … - 2 * ↑k * T.ε
  linarith [abs_le.1 (bp (2 * P + 2 * k + 2) (by omega) (by omega)), abs_le.1 (bp (2 * P + 0 + 2) (by omega) (by omega))]

theorem not_claim_of_trial {b : ℝ} (hb : 0 < b) (T : Trial mixing dispersion (1 / b)) : ¬Claim b := by
  intro h
  --> h : Claim b  ⊢ False
  obtain ⟨N, hN⟩ := Filter.eventually_atTop.1 (h (1 / b) (by positivity) (by simp))
  --> N : ℕ
  --> hN : ∀ (b_1 : ℕ), N ≤ b_1 → ∀ [inst : NeZero b_1] (ψ : Finset (Fin (2 * b_1) × Fin 2) → ℝ), IsState b_1 ψ → polarisedEnergy b_1 ≤ mean (hamiltonian (2 * b_1) (1 / b)) ψ
  obtain ⟨P, hP⟩ : ∃ P, ∀ m < T.D 0, T.q 0 m ≤ P := ⟨(range (T.D 0)).sup (T.q 0), fun m h => le_sup (mem_range.2 h)⟩
  obtain ⟨k, hk⟩ := exists_nat_gt (((2 * P + 2) * ((1 + |dispersion|) * 300 + |1 / b|) + 2 * size (T.D 0) (T.Y 0)) / T.ε)
  --> k : ℕ
  --> hk : ((2 * ↑P + 2) * ((1 + |dispersion|) * 300 + |1 / b|) + 2 * size (T.D 0) (T.Y 0)) / T.ε < ↑k
  rw [div_lt_iff₀ T.ε0] at hk
  --> hk : (2 * ↑P + 2) * ((1 + |dispersion|) * 300 + |1 / b|) + 2 * size (T.D 0) (T.Y 0) < ↑k * T.ε
  obtain ⟨n, hn⟩ : ∃ n, n = P + (N + k) + 1 := ⟨_, rfl⟩
  have : NeZero n := ⟨by omega⟩
  have := T.short (π := rep _) (k := N + k) (Ω := EuclideanSpace.single ∅ 1) (by norm_num [mixing, abs_le]) hP (by omega)
    (site_car (2 * n)) (site_per _) (by simp)
    (fun x σ => by ext s; /-> x : ℕ;  σ : Fin 2;  s : Finset (Fin (2 * n) × Fin 2)  ⊢ (((rep (Finset (Fin (2 * n) × Fin 2))) (site (2 * n) x σ)) (EuclideanSpace.single ∅ 1)).ofLp s = WithLp.ofLp 0 s -/ exact (ann_apply (_, σ) _ s).trans (by simp))
    (by
      --> ⊢ ∀ w ∈ sector (rep (Finset (Fin (2 * n) × Fin 2))) (2 * n) (site (2 * n)) 0 ↑(2 * n / 2), 0 ≤ (ex (rep (Finset (Fin (2 * n) × Fin 2))) w) (total (site (2 * n)) mixing dispersion (1 / b) (2 * n))
      rintro ⟨w⟩ hw
      --> w : (i : Finset (Fin (2 * n) × Fin 2)) → (fun x => ℝ) i
      --> hw : WithLp.toLp 2 w ∈ sector (rep (Finset (Fin (2 * n) × Fin 2))) (2 * n) (site (2 * n)) 0 ↑(2 * n / 2)
      --> ⊢ 0 ≤ (ex … (WithLp.toLp 2 w)) …
      rw [ex_rep]
      --> ⊢ 0 ≤ w ⬝ᵥ total (site (2 * n)) mixing dispersion (1 / b) (2 * n) *ᵥ w
      by_cases z : w = 0
      --> z : w = 0
      · simp [z]
      --> z : ¬w = 0
      have p := dot_pos z
      --> p : 0 < w ⬝ᵥ w
      have e := congrArg WithLp.ofLp hw.2
      --> e : (((rep (Finset (Fin (2 * n) × Fin 2))) (spin (site (2 * n)) (2 * n) 0 0 + spin (site (2 * n)) (2 * n) 1 1)) (WithLp.toLp 2 w)).ofLp = (↑(2 * n / 2) • WithLp.toLp 2 w).ofLp
      have num := (electrons_iff (2 * n) n w).1 (by simpa only [rep_apply, Nat.mul_div_cancel_left n two_pos,
        ← WithLp.toLp_smul] using e)
      --> num : ∀ (s : Finset (Fin (2 * n) × Fin 2)), #s ≠ n → w s = 0
      obtain ⟨a, a0, ha⟩ : ∃ a : ℝ, 0 < a ∧ a ^ 2 * (w ⬝ᵥ w) = 1 :=
        ⟨√(w ⬝ᵥ w)⁻¹, by positivity, by rw [Real.sq_sqrt (by positivity)]; /-> ⊢ (w ⬝ᵥ w)⁻¹ * w ⬝ᵥ w = 1 -/ field_simp⟩
      have st : IsState n (a • w) := ⟨fun s h => by simp [num s h], by
        --> ⊢ ∑ s, (a • w) s ^ 2 = 1
        rw [← ha, dotProduct, mul_sum]; /-> ⊢ ∑ s, (a • w) s ^ 2 = ∑ i, a ^ 2 * (w i * w i) -/ exact sum_congr rfl fun s _ => by simp; /-> s : Finset (Fin (2 * n) × Fin 2);  x✝ : s ∈ univ  ⊢ (a * w s) ^ 2 = a ^ 2 * (w s * w s) -/ ring⟩
      have := sub_nonneg.2 (hN n (by omega) _ st)
      --> this : 0 ≤ mean (hamiltonian (2 * n) (1 / b)) (a • w) - polarisedEnergy n
      rw [← total_mean n _ st, Matrix.mulVec_smul, dotProduct_smul, smul_dotProduct] at this
      --> this : 0 ≤ a • a • (w ⬝ᵥ total (site (2 * n)) mixing dispersion (1 / b) (2 * n) *ᵥ w)
      exact nonneg_of_mul_nonneg_right (nonneg_of_mul_nonneg_right this a0) a0)
  --> this : 2 * ↑(N + k) * T.ε ≤ (2 * ↑P + 2) * ((1 + |dispersion|) * 300 + |1 / b|) + 2 * size (T.D 0) (T.Y 0)
  push_cast at this
  --> this : 2 * (↑N + ↑k) * T.ε ≤ (2 * ↑P + 2) * ((1 + |dispersion|) * 300 + |1 / b|) + 2 * size (T.D 0) (T.Y 0)
  have := T.ε0
  --> this : 0 < T.ε
  nlinarith [mul_nonneg (Nat.cast_nonneg N) this.le, mul_nonneg (Nat.cast_nonneg k) this.le]

end Tasaki
end

/-! ## Finite linear algebra -/
noncomputable section
namespace Tasaki

/-- `idx b` lists the `sz b` indices below `n` whose label is `b`. -/
structure Blocks (n : ℕ) (lab pos sz : ℕ → ℕ) (idx : ℕ → ℕ → ℕ) : Prop where
  left : ∀ i < n, pos i < sz (lab i) ∧ idx (lab i) (pos i) = i
  right : ∀ b, ∀ p < sz b, idx b p < n ∧ lab (idx b p) = b ∧ pos (idx b p) = p

def Graded (n k : ℕ) (lab lab' : ℕ → ℕ) (d : ℕ) (Y : Mat) : Prop := ∀ i < n, ∀ a < k, lab i ≠ lab' a + d → Y i a = 0
def Symm (n : ℕ) (Y : Mat) : Prop := ∀ i < n, ∀ j < n, Y i j = Y j i
def Kills (n : ℕ) (Y : Mat) (F : ℕ → ℝ) : Prop := ∀ i < n, app n Y F i = 0

section
variable {n : ℕ} {lab pos sz : ℕ → ℕ} {idx : ℕ → ℕ → ℕ} (B : Blocks n lab pos sz idx)
include B
lemma Blocks.sum (b : ℕ) {f : ℕ → ℝ} (h : ∀ i < n, lab i ≠ b → f i = 0) :
    ∑ i ∈ range n, f i = ∑ p ∈ range (sz b), f (idx b p) := by
  symm
  --> ⊢ ∑ p ∈ range (sz b), f (idx b p) = ∑ i ∈ range n, f i
  refine sum_of_injOn (idx b) (fun p hp q hq e => ?_) (fun p hp => mem_range.2 (B.2 b p (mem_range.1 hp)).1)
    (fun i hi k => h i (mem_range.1 hi) fun e => k ?_) fun _ _ => rfl
  --> p : ℕ;  hp : p ∈ ↑(range (sz b));  q : ℕ;  hq : q ∈ ↑(range (sz b));  e : idx b p = idx b q  ⊢ p = q
  · rw [← (B.2 b p (mem_range.1 hp)).2.2, e, (B.2 b q (mem_range.1 hq)).2.2]
  --> i : ℕ;  hi : i ∈ range n;  k : i ∉ idx b '' ↑(range (sz b));  e : lab i = b
  --> ⊢ i ∈ idx b '' ↑(range (sz b))
  · have := B.1 i (mem_range.1 hi)
    --> this : pos i < sz (lab i) ∧ idx (lab i) (pos i) = i
    exact e ▸ ⟨pos i, mem_range.2 this.1, this.2⟩
lemma Blocks.psd {Y : Mat} (g : Graded n n lab lab 0 Y) (h : ∀ b, Psd (sz b) fun p q => Y (idx b p) (idx b q)) :
    Psd n Y := fun v => by
  --> ⊢ 0 ≤ bf n Y v v
  rw [bf, ← sum_fiberwise_of_maps_to fun i hi => mem_image_of_mem lab hi]
  --> ⊢ 0 ≤ ∑ j ∈ image lab (range n), ∑ i ∈ range n with lab i = j, ∑ j ∈ range n, Y i j * ⟪v i, v j⟫
  refine sum_nonneg fun b _ => (h b fun p => v (idx b p)).trans_eq ?_
  --> b : ℕ;  x✝ : b ∈ image lab (range n)
  --> ⊢ (bf (sz b) (fun p q => Y (idx b p) (idx b q)) (fun p => v (idx b p)) fun p => v (idx b p)) = ∑ i ∈ range n with lab i = b, ∑ j ∈ range n, Y i j * ⟪v i, v j⟫
  rw [sum_filter, B.sum b fun i _ h => if_neg h]
  --> ⊢ … = ∑ p ∈ range (sz b), if lab (idx b p) = b then ∑ j ∈ range n, Y (idx b p) j * ⟪v (idx b p), v j⟫ else 0
  refine sum_congr rfl fun p hp => ?_
  --> p : ℕ;  hp : p ∈ range (sz b)
  --> ⊢ ∑ j ∈ range (sz b), (fun p q => Y (idx b p) (idx b q)) p j * ⟪(fun p => v (idx b p)) p, (fun p => v (idx b p)) j⟫ = …
  obtain ⟨h1, h2, _⟩ := B.2 b p (mem_range.1 hp)
  --> h1 : idx b p < n;  h2 : lab (idx b p) = b;  right✝ : pos (idx b p) = p
  rw [if_pos h2, B.sum b]
  --> ⊢ ∀ i < n, lab i ≠ b → Y (idx b p) i * ⟪v (idx b p), v i⟫ = 0
  intro j hj e
  --> j : ℕ;  hj : j < n;  e : lab j ≠ b  ⊢ Y (idx b p) j * ⟪v (idx b p), v j⟫ = 0
  rw [g _ h1 j hj (by omega), zero_mul]
/-- A table that holds only the entries that the labels allow. -/
lemma Blocks.cached {k d i a : ℕ} {lab' : ℕ → ℕ} {Y : Mat} (g : Graded k n lab' lab d Y) (hi : i < k) (ha : a < n)
    (f : ℕ → ℝ) (e : f a = Y i a) :
    (if lab' i = lab a + d then if pos a < sz (lab' i - d) then f (idx (lab' i - d) (pos a)) else 0 else 0) = Y i a := by
  by_cases h : lab' i = lab a + d
  --> h : lab' i = lab a + d
  · simp [h, B.1 a ha, e]
  --> h : ¬lab' i = lab a + d
  · rw [if_neg h, g i hi a ha h]
end

section
variable {n k m d e : ℕ} {f g h : ℕ → ℕ} {Y Z K : Mat} {F : ℕ → ℝ}
lemma Graded.mm (a : Graded n k f g d Y) (b : Graded k m g h e Z) : Graded n m f h (d + e) (mm k Y Z) :=
  fun i hi c hc ne => sum_eq_zero fun j hj => by
    --> ⊢ Y i j * Z j c = 0
    by_cases x : f i = g j + d
    --> x : f i = g j + d
    · rw [b j (mem_range.1 hj) c hc (by omega), mul_zero]
    --> x : ¬f i = g j + d
    · rw [a i hi j (mem_range.1 hj) x, zero_mul]
lemma conj_eq (i j) : conj k K Y i j = ∑ a ∈ range k, K a i * mm k Y K a j := by simp only [conj, mm, mul_comm]
lemma Graded.conj (a : Graded n n f f 0 Y) (b : Graded n m f h e K) : Graded m m h h 0 (conj n K Y) :=
  fun i hi c hc ne => (conj_eq _ _).trans <| sum_eq_zero fun j hj => by
    --> ⊢ K j i * Tasaki.mm n Y K j c = 0
    by_cases x : f j = h i + e
    --> x : f j = h i + e
    · rw [a.mm b j (mem_range.1 hj) c hc (by omega), mul_zero]
    --> x : ¬f j = h i + e
    · rw [b j (mem_range.1 hj) i hi x, zero_mul]
lemma Graded.add (a : Graded n k f g d Y) (b : Graded n k f g d Z) : Graded n k f g d (Y + Z) :=
  fun i hi j hj h => by simp [a i hi j hj h, b i hi j hj h]
lemma Graded.sub (a : Graded n k f g d Y) (b : Graded n k f g d Z) : Graded n k f g d (Y - Z) :=
  fun i hi j hj h => by simp [a i hi j hj h, b i hi j hj h]
lemma Graded.diag (w) : Graded n n f f 0 (diag w) := fun i _ j _ h => if_neg fun e => h (by rw [e]; /-> ⊢ f j = f j + 0 -/ rfl)

lemma Symm.add (a : Symm n Y) (b : Symm n Z) : Symm n (Y + Z) := fun i hi j hj => by simp [a i hi j hj, b i hi j hj]
lemma Symm.sub (a : Symm n Y) (b : Symm n Z) : Symm n (Y - Z) := fun i hi j hj => by simp [a i hi j hj, b i hi j hj]
lemma Symm.sum {s : Finset ℕ} {Y : ℕ → Mat} (a : ∀ e, Symm n (Y e)) : Symm n (∑ e ∈ s, Y e) :=
  fun i hi j hj => by simp only [Finset.sum_apply, a _ i hi j hj]
lemma Symm.diag (w) : Symm n (diag w) := fun i _ j _ => by unfold Tasaki.diag; /-> ⊢ (if i = j then w i else 0) = if j = i then w j else 0 -/ grind
lemma Symm.conj (a : Symm k Y) : Symm n (conj k K Y) := fun i _ j _ => by
  --> ⊢ Tasaki.conj k K Y i j = Tasaki.conj k K Y j i
  simp only [Tasaki.conj, mul_sum]
  --> ⊢ ∑ x ∈ range k, ∑ i_1 ∈ range k, K x i * (K i_1 j * Y x i_1) = ∑ x ∈ range k, ∑ i_1 ∈ range k, K x j * (K i_1 i * Y x i_1)
  rw [sum_comm]
  --> ⊢ ∑ y ∈ range k, ∑ x ∈ range k, K x i * (K y j * Y x y) = …
  exact sum_congr rfl fun b hb => sum_congr rfl fun c hc => by rw [a b (mem_range.1 hb) c (mem_range.1 hc)]; /-> b : ℕ;  hb : b ∈ range k;  c : ℕ;  hc : c ∈ range k  ⊢ K c i * (K b j * Y c b) = K b j * (K c i * Y c b) -/ ring
lemma Symm.pad (a : ∀ i j, Y i j = Y j i) : Symm n (pad k Y) := fun i _ j _ => if_congr eq_comm (a _ _) rfl
lemma Symm.onSites {Y : ℕ → Mat} (a : ∀ m, Symm 64 (Y m)) (Γ) : Symm n (onSites 64 Γ Y) := fun i _ j _ =>
  if_ctx_congr eq_comm (fun e => by rw [e, a _ (i % 64) (by omega) _ (by omega)]) fun _ => rfl

lemma psd_of (h : Numerics.psd n Y) : Psd n Y := fun v => by rw [bf_real]; exact h v
lemma psd_of_triangle (s : Symm n Y) (e : ∀ p < n, ∀ q < n, Z p q = Y p q)
    (h : Numerics.psd n fun p q => if q ≤ p then (if q < p then 2 else 1) * Z q p else 0) : Psd n Y := fun v => by
  --> ⊢ 0 ≤ bf n Y v v
  have a := h v
  have b := a.trans_eq sum_comm
  --> b : 0 ≤ ∑ y ∈ range n, ∑ x ∈ range n, v x * (fun p q => if q ≤ p then (if q < p then 2 else 1) * Z q p else 0) x y * v y
  have c := div_nonneg (add_nonneg a b) zero_le_two
  --> c : 0 ≤ (∑ i ∈ range n, ∑ j ∈ range n, v i * (fun p q => if q ≤ p then (if q < p then 2 else 1) * Z q p else 0) i j * v j + ∑ y ∈ range n, ∑ x ∈ range n, v x * (fun p q => if q ≤ p then (if q < p then 2 else 1) * Z q p else 0) x y * v y) / 2
  simp only [← sum_add_distrib, sum_div] at c
  --> c : 0 ≤ ∑ x ∈ range n, ∑ i ∈ range n, ((v x * if i ≤ x then (if i < x then 2 else 1) * Z i x else 0) * v i + (v i * if x ≤ i then (if x < i then 2 else 1) * Z x i else 0) * v x) / 2
  rw [bf_real]
  refine c.trans_eq (sum_congr rfl fun p hp => sum_congr rfl fun q hq => ?_)
  --> p : ℕ;  hp : p ∈ range n;  q : ℕ;  hq : q ∈ range n
  --> ⊢ ((v p * if q ≤ p then (if q < p then 2 else 1) * Z q p else 0) * v q + (v q * if p ≤ q then (if p < q then 2 else 1) * Z p q else 0) * v p) / 2 = v p * Y p q * v q
  rw [mem_range] at hp hq
  --> hp : p < n;  hq : q < n
  rw [e p hp q hq, e q hq p hp, s q hq p hp]
  --> ⊢ ((v p * if q ≤ p then (if q < p then 2 else 1) * Y p q else 0) * v q + (v q * if p ≤ q then (if p < q then 2 else 1) * Y p q else 0) * v p) / 2 = v p * Y p q * v q
  split_ifs <;> first | omega | ring

lemma Psd.factor (h : Psd n Y) (s : Symm n Y) :
    ∃ B : Mat, ∀ i < n, ∀ j < n, Y i j = ∑ k ∈ range n, B k i * B k j := by
  have p : (Matrix.of fun i j : Fin n => Y i j).PosSemidef := .of_dotProduct_mulVec_nonneg
    (by ext i j; exact s j j.2 i i.2) fun v => by
      --> v : Fin n → ℝ  ⊢ 0 ≤ star v ⬝ᵥ (Matrix.of fun i j => Y ↑i ↑j) *ᵥ v
      have := h fun i => if h : i < n then v ⟨i, h⟩ else 0
      --> this : 0 ≤ bf n Y (fun i => if h : i < n then v ⟨i, h⟩ else 0) fun i => if h : i < n then v ⟨i, h⟩ else 0
      simpa [bf_real, sum_range, dotProduct, Matrix.mulVec, mul_sum, mul_assoc] using this
  open scoped MatrixOrder in obtain ⟨B, hB⟩ := CStarAlgebra.nonneg_iff_eq_star_mul_self.1 p.nonneg
  --> B : Matrix (Fin n) (Fin n) ℝ;  hB : (Matrix.of fun i j => Y ↑i ↑j) = star B * B
  refine ⟨fun k i => if h : k < n ∧ i < n then B ⟨k, h.1⟩ ⟨i, h.2⟩ else 0, fun i hi j hj => ?_⟩
  --> i : ℕ;  hi : i < n;  j : ℕ;  hj : j < n
  --> ⊢ Y i j = ∑ k ∈ range n, (fun k i => if h : k < n ∧ i < n then B ⟨k, ⋯⟩ ⟨i, ⋯⟩ else 0) k i * (fun k i => if h : k < n ∧ i < n then B ⟨k, ⋯⟩ ⟨i, ⋯⟩ else 0) k j
  simpa [sum_range, hi, hj, Matrix.mul_apply] using congrFun₂ hB ⟨i, hi⟩ ⟨j, hj⟩

lemma bf_shift (s : Symm n Y) (k : Kills n Y F) (v : ℕ → ℝ) : bf n Y (v - F) (v - F) = bf n Y v v := by
  have a u : bf n Y u (v - F) = bf n Y u v := by
    simp only [bf_eq]
    --> ⊢ ∑ i ∈ range n, ⟪u i, app n Y (v - F) i⟫ = ∑ i ∈ range n, ⟪u i, app n Y v i⟫
    refine sum_congr rfl fun i hi => ?_
    --> i : ℕ;  hi : i ∈ range n  ⊢ ⟪u i, app n Y (v - F) i⟫ = ⟪u i, app n Y v i⟫
    have := k i (mem_range.1 hi)
    --> this : app n Y F i = 0
    simp only [app, Pi.sub_apply, smul_sub, sum_sub_distrib] at this ⊢
    --> this : ∑ i_1 ∈ range n, Y i i_1 • F i_1 = 0
    --> ⊢ ⟪u i, ∑ x ∈ range n, Y i x • v x - ∑ x ∈ range n, Y i x • F x⟫ = ⟪u i, ∑ i_1 ∈ range n, Y i i_1 • v i_1⟫
    rw [this, sub_zero]
  rw [a, ← a v, bf, sum_comm]
  --> ⊢ ∑ y ∈ range n, ∑ x ∈ range n, Y x y * ⟪(v - F) x, v y⟫ = bf n Y v (v - F)
  exact sum_congr rfl fun i hi => sum_congr rfl fun j hj => by
    --> i : ℕ;  hi : i ∈ range n;  j : ℕ;  hj : j ∈ range n
    --> ⊢ Y j i * ⟪(v - F) j, v i⟫ = Y i j * ⟪v i, (v - F) j⟫
    rw [s i (mem_range.1 hi) j (mem_range.1 hj), real_inner_comm]

/-- If `G` is strictly positive apart from its known kernel, it bounds every form with that kernel. -/
lemma strict {G : Mat} {piv : ℕ → ℕ} {F : ℕ → ℕ → ℝ} {γ : ℝ} (hγ : 0 < γ)
    (hp : ∀ i < n, piv i = 0 ∨ piv i - 1 < m ∧ F (piv i - 1) i ≠ 0 ∧ ∀ j < n, j = i ∨ piv j = 0 ∨ F (piv i - 1) j = 0)
    (s : Symm n G) (k : ∀ f < m, Kills n G (F f)) (h : Psd n (G + diag fun i => if piv i = 0 then -γ else 1)) :
    Psd n G ∧ ∀ Y, Symm n Y → (∀ f < m, Kills n Y (F f)) → ∀ᶠ c in Filter.atTop, Dominated n Y G c := by
  have key (v : ℕ → ℝ) : ∃ w : ℕ → ℝ, γ * ∑ i ∈ range n, ‖w i‖ ^ 2 ≤ bf n G w w ∧
      ∀ Y, Symm n Y → (∀ f < m, Kills n Y (F f)) → bf n Y w w = bf n Y v v := by
    let P := (range n).filter fun p => piv p ≠ 0
    have hP p (h : p ∈ P) := (hp p (mem_range.1 (mem_filter.1 h).1)).resolve_left (mem_filter.1 h).2
    --> hP : ∀ p ∈ P, piv p - 1 < m ∧ F (piv p - 1) p ≠ 0 ∧ ∀ j < n, j = p ∨ piv j = 0 ∨ F (piv p - 1) j = 0
    let u i := ∑ p ∈ P, v p / F (piv p - 1) p * F (piv p - 1) i
    refine ⟨v - u, ?_, fun Y s k => bf_shift s (fun i hi => ?_) v⟩
    --> ⊢ γ * ∑ i ∈ range n, ‖(v - u) i‖ ^ 2 ≤ bf n G (v - u) (v - u)
    · have := h (v - u)
      --> this : 0 ≤ bf n (G + diag fun i => if piv i = 0 then -γ else 1) (v - u) (v - u)
      rw [bf_add, bf_diag, sum_congr rfl (g := fun i => -γ * ‖(v - u) i‖ ^ 2), ← mul_sum] at this
      --> this : 0 ≤ bf n G (v - u) (v - u) + -γ * ∑ i ∈ range n, ‖(v - u) i‖ ^ 2
      · linarith
      --> this : 0 ≤ bf n G (v - u) (v - u) + ∑ i ∈ range n, (if piv i = 0 then -γ else 1) * ⟪(v - u) i, (v - u) i⟫
      --> ⊢ ∀ x ∈ range n, (if piv x = 0 then -γ else 1) * ⟪(v - u) x, (v - u) x⟫ = -γ * ‖(v - u) x‖ ^ 2
      intro i hi
      --> i : ℕ;  hi : i ∈ range n
      --> ⊢ (if piv i = 0 then -γ else 1) * ⟪(v - u) i, (v - u) i⟫ = -γ * ‖(v - u) i‖ ^ 2
      rw [real_inner_self_eq_norm_sq]
      --> ⊢ (if piv i = 0 then -γ else 1) * ‖(v - u) i‖ ^ 2 = -γ * ‖(v - u) i‖ ^ 2
      split_ifs with z
      --> z : piv i = 0  ⊢ -γ * ‖(v - u) i‖ ^ 2 = -γ * ‖(v - u) i‖ ^ 2
      · rfl
      --> z : ¬piv i = 0  ⊢ 1 * ‖(v - u) i‖ ^ 2 = -γ * ‖(v - u) i‖ ^ 2
      have mem : i ∈ P := mem_filter.2 ⟨hi, z⟩
      have : u i = v i := (sum_eq_single_of_mem i mem fun p h ne => by
        --> p : ℕ;  h : p ∈ P;  ne : p ≠ i  ⊢ v p / F (piv p - 1) p * F (piv p - 1) i = 0
        rw [(((hP p h).2.2 i (mem_range.1 hi)).resolve_left ne.symm).resolve_left z, mul_zero]).trans
        (div_mul_cancel₀ _ (hP i mem).2.1)
      simp [this]
    --> Y : Mat;  s : Symm n Y;  k : ∀ f < m, Kills n Y (F f);  i : ℕ;  hi : i < n  ⊢ app n Y u i = 0
    · simp only [app, u, smul_sum]
      --> ⊢ ∑ x ∈ range n, ∑ x_1 ∈ P, Y i x • (v x_1 / F (piv x_1 - 1) x_1 * F (piv x_1 - 1) x) = 0
      rw [sum_comm]
      --> ⊢ ∑ y ∈ P, ∑ x ∈ range n, Y i x • (v y / F (piv y - 1) y * F (piv y - 1) x) = 0
      refine sum_eq_zero fun p h => ?_
      --> p : ℕ;  h : p ∈ P  ⊢ ∑ x ∈ range n, Y i x • (v p / F (piv p - 1) p * F (piv p - 1) x) = 0
      simp only [← mul_smul_comm, ← mul_sum]
      --> ⊢ v p / F (piv p - 1) p * ∑ i_1 ∈ range n, Y i i_1 • F (piv p - 1) i_1 = 0
      exact mul_eq_zero_of_right _ (k _ (hP p h).1 i hi)
  have pos : Psd n G := fun v => by
    --> v : ℕ → ℝ  ⊢ 0 ≤ bf n G v v
    obtain ⟨w, a, b⟩ := key v
    --> w : ℕ → ℝ;  a : γ * ∑ i ∈ range n, ‖w i‖ ^ 2 ≤ bf n G w w
    --> b : ∀ (Y : Mat), Symm n Y → (∀ f < m, Kills n Y (F f)) → bf n Y w w = bf n Y v v
    rw [← b G s k]; /-> ⊢ 0 ≤ bf n G w w -/ exact le_trans (by positivity) a
  refine ⟨pos, fun Y sY kY => ?_⟩
  --> Y : Mat;  sY : Symm n Y;  kY : ∀ f < m, Kills n Y (F f)
  filter_upwards [Filter.eventually_ge_atTop (size n Y / γ)] with c hc v
  --> c : ℝ;  hc : size n Y / γ ≤ c;  v : ℕ → ℝ  ⊢ |bf n Y v v| ≤ c * bf n G v v
  refine le_trans ?_ (mul_le_mul_of_nonneg_right hc (pos v))
  --> ⊢ |bf n Y v v| ≤ size n Y / γ * bf n G v v
  obtain ⟨w, a, b⟩ := key v
  --> w : ℕ → ℝ;  a : γ * ∑ i ∈ range n, ‖w i‖ ^ 2 ≤ bf n G w w
  --> b : ∀ (Y : Mat), Symm n Y → (∀ f < m, Kills n Y (F f)) → bf n Y w w = bf n Y v v
  rw [← b G s k, ← b Y sY kY, div_mul_eq_mul_div, mul_div_assoc]
  --> ⊢ |bf n Y w w| ≤ size n Y * (bf n G w w / γ)
  exact bf_bound fun i hi => (single_le_sum (f := fun i => ‖w i‖ ^ 2) (fun _ _ => sq_nonneg _) (mem_range.2 hi)).trans
    ((le_div_iff₀' hγ).2 a)

lemma sum_few {f : ℕ → ℝ} (le : k ≤ n) (h : ∀ i, k ≤ i → i < n → f i = 0) : ∑ i ∈ range n, f i = ∑ i ∈ range k, f i :=
  (sum_subset (range_mono le) fun i a b => h i (by simpa using b) (mem_range.1 a)).symm
lemma sum_pad (hk : 0 < k) (i) (w : ℕ → ℝ) :
    ∑ a ∈ range (k * n), pad k K a i * w a = ∑ a ∈ range n, K a (i / k) * w (k * a + i % k) :=
  Eq.trans (sum_congr rfl fun a _ => congrArg (· * w a) (if_congr eq_comm rfl rfl)) (app_pad hk n (fun i a => K a i) i w)
lemma conj_pad (i j) : conj (16 * n) (pad 16 K) Y i j =
    ∑ a ∈ range n, K a (i / 16) * ∑ b ∈ range n, K b (j / 16) * Y (16 * a + i % 16) (16 * b + j % 16) := by
  simp only [conj, sum_pad (show 0 < 16 by omega)]
lemma app_conj (i) : app n (conj k K Y) F i = ∑ a ∈ range k, K a i * app k Y (app n K F) a := by
  rw [← app_mm, show conj k K Y = mm k (fun i a => K a i) (mm k Y K) from funext₂ conj_eq, app_mm]; /-> ⊢ app k (fun i a => K a i) (app n (mm k Y K) F) i = ∑ a ∈ range k, K a i * app n (mm k Y K) F a -/ rfl
lemma app_onSites {i} (hi : i < 64 * n) (Γ Y) :
    app (64 * n) (onSites 64 Γ Y) F i = Γ (i / 64) * ∑ T ∈ range 64, Y (i / 64) (i % 64) T * F (64 * (i / 64) + T) := by
  rw [app, sum_mul_range, sum_comm, mul_sum]
  --> ⊢ ∑ y ∈ range 64, ∑ x ∈ range n, onSites 64 Γ Y i (64 * x + y) • F (64 * x + y) = ∑ i_1 ∈ range 64, Γ (i / 64) * (Y (i / 64) (i % 64) i_1 * F (64 * (i / 64) + i_1))
  refine sum_congr rfl fun T hT => ?_
  --> T : ℕ;  hT : T ∈ range 64
  --> ⊢ ∑ x ∈ range n, onSites 64 Γ Y i (64 * x + T) • F (64 * x + T) = Γ (i / 64) * (Y (i / 64) (i % 64) T * F (64 * (i / 64) + T))
  simp only [onSites, divk _ (mem_range.1 hT), modk _ (mem_range.1 hT)]
  --> ⊢ ∑ x ∈ range n, (if i / 64 = x then Γ (i / 64) * Y (i / 64) (i % 64) T else 0) • F (64 * x + T) = …
  simp [show i / 64 < n by omega, mul_assoc]
lemma app_add (i) : app n (Y + Z) F i = app n Y F i + app n Z F i := by simp [app, add_mul, sum_add_distrib]
lemma app_sub (i) : app n (Y - Z) F i = app n Y F i - app n Z F i := by simp [app, sub_mul]
lemma app_sum (s : Finset ℕ) (Y : ℕ → Mat) (i) : app n (∑ e ∈ s, Y e) F i = ∑ e ∈ s, app n (Y e) F i := by
  simp only [app, Finset.sum_apply, sum_smul]; /-> ⊢ ∑ x ∈ range n, ∑ i_1 ∈ s, Y i_1 i x • F x = ∑ e ∈ s, ∑ i_1 ∈ range n, Y e i i_1 • F i_1 -/ exact sum_comm
lemma app_diag {i} (hi : i < n) (w) : app n (diag w) F i = w i * F i := by simp [app, diag, hi]

/-- A channel that loses weight becomes trace-preserving when the loss is sent to the first state. -/
lemma exists_step {D D' E : ℕ} {Γ Γ' : ℕ → ℝ} (h X X' : Mat) (K : ℕ → Mat) (D0 : 0 < D') (Γ0 : 0 < Γ' 0)
    (neg : Psd 16 fun i j => -X' i j)
    (loss : Psd (4 * D) (diag (fun i => Γ (i / 4)) - ∑ e ∈ range E, conj D' (K e) (diag Γ'))) :
    Nonempty (Step D D' Γ Γ' h X X'
      (onSites 64 Γ (fun _ => h) + pad 4 X - ∑ e ∈ range E, conj (16 * D') (pad 16 (K e)) X')) := by
  obtain ⟨B, hB⟩ := loss.factor ((Symm.diag _).sub (.sum fun _ => (Symm.diag _).conj))
  --> B : Mat
  --> hB : ∀ i < 4 * D, ∀ j < 4 * D, ((diag fun i => Γ (i / 4)) - ∑ e ∈ range E, conj D' (K e) (diag Γ')) i j = ∑ k ∈ range (4 * D), B k i * B k j
  obtain ⟨r, hr⟩ : ∃ r : ℝ, r ^ 2 * Γ' 0 = 1 := ⟨√(Γ' 0)⁻¹, by rw [Real.sq_sqrt (by positivity)]; /-> ⊢ (Γ' 0)⁻¹ * Γ' 0 = 1 -/ field_simp⟩
  refine ⟨(range E).disjSum (range (4 * D)), Sum.elim K fun k a i => if a = 0 then r * B k i else 0,
    fun i hi j hj => ?_, fun v => ?_⟩
  --> i : ℕ;  hi : i < 4 * D;  j : ℕ;  hj : j < 4 * D
  --> ⊢ (∑ e ∈ (range E).disjSum (range (4 * D)), conj D' ((K ⊕ᵥ fun k a i => if a = 0 then r * B k i else 0) e) (diag Γ')) i j = diag (fun i => Γ (i / 4)) i j
  · rw [sub_eq_iff_eq_add'.1 (hB i hi j hj), sum_disjSum]
    --> ⊢ (∑ x ∈ range E, conj D' (… (Sum.inl x)) (diag Γ') + ∑ x ∈ range (4 * D), conj D' ((K ⊕ᵥ fun k a i => if a = 0 then r * B k i else 0) (Sum.inr x)) (diag Γ')) i j = (∑ e ∈ range E, conj D' (K e) (diag Γ')) i j + ∑ k ∈ range (4 * D), B k i * B k j
    simp only [Pi.add_apply, Finset.sum_apply, Sum.elim_inl, Sum.elim_inr, add_right_inj]
    --> ⊢ ∑ c ∈ range (4 * D), conj D' (fun a i => if a = 0 then r * B c i else 0) (diag Γ') i j = ∑ k ∈ range (4 * D), B k i * B k j
    refine sum_congr rfl fun k _ => ?_
    --> k : ℕ;  x✝ : k ∈ range (4 * D)
    --> ⊢ conj D' (fun a i => if a = 0 then r * B k i else 0) (diag Γ') i j = B k i * B k j
    rw [conj, sum_eq_single_of_mem 0 (mem_range.2 D0) fun a _ h => by simp [h]]
    --> ⊢ (if 0 = 0 then r * B k i else 0) * ∑ b ∈ range D', (if b = 0 then r * B k j else 0) * diag Γ' 0 b = B k i * B k j
    simp only [ite_mul, zero_mul, sum_ite_eq', mem_range, D0, if_true, diag]
    --> ⊢ r * B k i * (r * B k j * Γ' 0) = B k i * B k j
    linear_combination B k i * B k j * hr
  --> v : ℕ → ℝ
  --> ⊢ 0 ≤ bf (64 * D) ((onSites 64 Γ fun x => h) + pad 4 X - ∑ e ∈ (range E).disjSum (range (4 * D)), conj (16 * D') (pad 16 ((K ⊕ᵥ fun k a i => if a = 0 then r * B k i else 0) e)) X' - …) v v
  · simp only [sum_disjSum, Sum.elim_inl, Sum.elim_inr, bf_sub, bf_add, bf_sum]
    --> ⊢ 0 ≤ bf (64 * D) (onSites 64 Γ fun x => h) v v + bf (64 * D) (pad 4 X) v v - (∑ e ∈ range E, bf (64 * D) (conj (16 * D') (pad 16 (K e)) X') v v + ∑ e ∈ range (4 * D), bf (64 * D) (conj (16 * D') (pad 16 fun a i => if a = 0 then r * B e i else 0) X') v v) - (bf (64 * D) (onSites 64 Γ fun x => h) v v + bf (64 * D) (pad 4 X) v v - ∑ e ∈ range E, bf (64 * D) (conj (16 * D') (pad 16 (K e)) X') v v)
    rw [sub_nonneg, sub_le_sub_iff_left, add_le_iff_nonpos_right]
    --> ⊢ ∑ e ∈ range (4 * D), bf (64 * D) (conj (16 * D') (pad 16 fun a i => if a = 0 then r * B e i else 0) X') v v ≤ 0
    refine sum_nonpos fun k _ => ?_
    --> k : ℕ;  x✝ : k ∈ range (4 * D)
    --> ⊢ bf (64 * D) (conj (16 * D') (pad 16 fun a i => if a = 0 then r * B k i else 0) X') v v ≤ 0
    rw [← bf_app]
    --> ⊢ bf (16 * D') X' (app (64 * D) … v) (app (64 * D) (pad 16 fun a i => if a = 0 then r * B k i else 0) v) ≤ 0
    have z i (h : 16 ≤ i) : app (64 * D) (pad 16 fun a i => if a = 0 then r * B k i else 0) v i = 0 := by
      simp [app, pad, show ¬i < 16 by omega]
    generalize app (64 * D) _ v = w at z ⊢
    --> w : ℕ → ℝ;  z : ∀ (i : ℕ), 16 ≤ i → w i = 0  ⊢ bf (16 * D') X' w w ≤ 0
    have := neg w
    --> this : 0 ≤ bf 16 (fun i j => -X' i j) w w
    simp only [bf, neg_mul, sum_neg_distrib, neg_nonneg] at this
    --> this : ∑ x ∈ range 16, ∑ x_1 ∈ range 16, X' x x_1 * ⟪w x, w x_1⟫ ≤ 0
    rw [bf, sum_few (k := 16) (by omega) fun i h _ => by simp [z i h]]
    --> ⊢ ∑ i ∈ range 16, ∑ j ∈ range (16 * D'), X' i j * ⟪w i, w j⟫ ≤ 0
    exact (sum_congr rfl fun i _ => sum_few (by omega) fun j h _ => by simp [z j h]).trans_le this

lemma gram_schmidt {a q T : Mat}
    (hT : ∀ k r, k ≤ r → r < n → T k r = ∑ p ∈ range m, a k p * a r p - ∑ t ∈ range k, T t k / T t t * T t r)
    (hq : ∀ k < n, ∀ p < m, q k p = a k p - ∑ t ∈ range k, T t k / T t t * q t p) (pos : ∀ k < n, 0 < T k k)
    {k r} (hk : k < n) (hr : r < n) : ∑ p ∈ range m, q k p / √(T k k) * (q r p / √(T r r)) = delta k r := by
  let dot (u v : ℕ → ℝ) := ∑ p ∈ range m, u p * v p
  have comm u v : dot u v = dot v u := by simp only [dot, mul_comm]
  have exp k (hk : k < n) v : dot (q k) v = dot (a k) v - ∑ t ∈ range k, T t k / T t t * dot (q t) v := by
    simp only [dot, mul_sum]
    --> ⊢ ∑ p ∈ range m, q k p * v p = ∑ p ∈ range m, a k p * v p - ∑ x ∈ range k, ∑ i ∈ range m, T x k / T x x * (q x i * v i)
    rw [sum_comm, ← sum_sub_distrib]
    --> ⊢ ∑ p ∈ range m, q k p * v p = ∑ x ∈ range m, (a k x * v x - ∑ x_1 ∈ range k, T x_1 k / T x_1 x_1 * (q x_1 x * v x))
    exact sum_congr rfl fun p hp => by simp only [hq k hk p (mem_range.1 hp), sub_mul, sum_mul, mul_assoc]
  have h1 r (hr : r < n) k : k ≤ r → dot (q k) (a r) = T k r := by
    induction k using Nat.strong_induction_on with
    | _ k ih =>
      --> ih : ∀ m < k, m ≤ r → dot (q m) (a r) = T m r
      intro h
      --> h : k ≤ r
      rw [exp k (by omega), hT k r h hr]
      --> ⊢ dot (a k) (a r) - ∑ t ∈ range k, T t k / T t t * dot (q t) (a r) = ∑ p ∈ range m, a k p * a r p - ∑ t ∈ range k, T t k / T t t * T t r
      exact congrArg _ (sum_congr rfl fun t ht => by rw [mem_range] at ht; /-> t : ℕ;  ht : t < k  ⊢ T t k / T t t * dot (q t) (a r) = T t k / T t t * T t r -/ rw [ih t ht (by omega)])
  have h2 N : N ≤ n → ∀ k < N, ∀ r < N, dot (q k) (q r) = if k = r then T k k else 0 := by
    induction N with
    --> ⊢ 0 ≤ n → ∀ k < 0, ∀ r < 0, dot (q k) (q r) = if k = r then T k k else 0
    | zero => simp
    | succ N ih =>
      --> ih : N ≤ n → ∀ k < N, ∀ r < N, dot (q k) (q r) = if k = r then T k k else 0
      --> ⊢ N + 1 ≤ n → ∀ k < N + 1, ∀ r < N + 1, dot (q k) (q r) = if k = r then T k k else 0
      intro hN
      --> hN : N + 1 ≤ n
      have ih := ih (by omega)
      --> ih : ∀ k < N, ∀ r < N, dot (q k) (q r) = if k = r then T k k else 0
      have z r (h : r < N) : dot (q N) (q r) = 0 := by
        rw [exp N hN, comm, h1 N hN r h.le, sum_congr rfl fun t ht => by rw [ih t (mem_range.1 ht) r h]]
        --> ⊢ (T r N - ∑ t ∈ range N, T t N / T t t * if t = r then T t t else 0) = 0
        simp [h, (pos r (by omega)).ne']
      have d : dot (q N) (q N) = T N N := by
        rw [exp N hN, comm, h1 N hN N le_rfl, sum_eq_zero fun t ht => by rw [comm, z t (mem_range.1 ht), mul_zero], sub_zero]
      intro k hk r hr
      --> hk✝ : k✝ < n;  hr✝ : r✝ < n;  hk : k < N + 1;  hr : r < N + 1
      rcases Nat.lt_succ_iff_lt_or_eq.1 hk with a | a <;> rcases Nat.lt_succ_iff_lt_or_eq.1 hr with b | b
      --> hT : ∀ (k r : ℕ), k ≤ r → r < n → T k r = ∑ p ∈ range m, a✝ k p * a✝ r p - ∑ t ∈ range k, T t k / T t t * T t r
      --> hq : ∀ k < n, ∀ p < m, q k p = a✝ k p - ∑ t ∈ range k, T t k / T t t * q t p
      --> exp : ∀ k < n, ∀ (v : ℕ → ℝ), dot (q k) v = dot (a✝ k) v - ∑ t ∈ range k, T t k / T t t * dot (q t) v
      --> h1 : ∀ r < n, ∀ k ≤ r, dot (q k) (a✝ r) = T k r;  a : k < N;  b : r < N
      exacts [ih k a r b, by rw [b, comm, z k a, if_neg a.ne], by rw [a, z r b, if_neg b.ne'], by rw [a, b, d, if_pos rfl]]
  simp only [div_mul_div_comm, ← sum_div]
  --> ⊢ (∑ i ∈ range m, q k i * q r i) / (√(T k k) * √(T r r)) = delta k r
  rw [show ∑ p ∈ range m, q k p * q r p = _ from h2 n le_rfl k hk r hr, delta]
  --> ⊢ (if k = r then T k k else 0) / (√(T k k) * √(T r r)) = if k = r then 1 else 0
  split_ifs with e
  --> e : k = r  ⊢ T k k / (√(T k k) * √(T r r)) = 1
  · rw [← e, Real.mul_self_sqrt (pos k hk).le, div_self (pos k hk).ne']
  --> e : ¬k = r  ⊢ 0 / (√(T k k) * √(T r r)) = 0
  · exact zero_div _
end

end Tasaki
end

/-! ## From the numerical facts to the two certificates -/
noncomputable section
namespace Tasaki
open Numerics

lemma top_eq : top = mixing * bottom := by norm_num [top, bottom, mixing]
lemma bottom_ne : bottom ≠ 0 := by norm_num [bottom]
lemma width_eq : width = dispersion := by norm_num [width, dispersion]
lemma same_eq : same = delta := rfl
lemma electron_eq : electron = ann := rfl

section
variable {A : Type} [Ring A] [StarRing A] [Algebra ℝ A] [StarModule ℝ A] {L x : ℕ} {C : ℕ → Fin 2 → A}
variable (hC : CAR L C) (hx : x + 3 ≤ L)
include hC hx
lemma loc_jump (j k) (hj : j < 3) (hk : k < 3) : Loc C x (hop (C (x + j)) (C (x + k))) (jump j k) :=
  (hC.spinor hx j hj).hop (hC.spinor hx k hk)
lemma spinor_band (l) : Spinor C x (orb C (if l = 0 then mixing else -mixing) x) fun g S T => band l g S T / bottom := by
  convert (hC.spinor hx 1 (by omega)).add (((hC.spinor hx 0 (by omega)).add (hC.spinor hx 2 (by omega))).smul
    (if l = 0 then mixing else -mixing)) using 1
  --> ⊢ orb C (if l = 0 then mixing else -mixing) x = C (x + 1) + (if l = 0 then mixing else -mixing) • (C (x + 0) + C (x + 2))
  · rfl
  --> ⊢ (fun g S T => band l g S T / bottom) = fun σ S T => ann 1 σ S T + (if l = 0 then mixing else -mixing) * (ann 0 σ S T + ann 2 σ S T)
  ext g S T
  --> g S T : ℕ
  --> ⊢ band l g S T / bottom = ann 1 g S T + (if l = 0 then mixing else -mixing) * (ann 0 g S T + ann 2 g S T)
  have := bottom_ne
  --> this : bottom ≠ 0
  rw [band, top_eq, electron_eq]; /-> ⊢ (bottom * ann 1 g S T + (if l = 0 then mixing * bottom else -(mixing * bottom)) * (ann 0 g S T + ann 2 g S T)) / bottom = … -/ split_ifs <;> field_simp
lemma loc_kin (l) : Loc C x (kin C mixing l x) fun S T => term l 0 S T / bottom ^ 2 := by
  refine (((spinor_band hC hx l).hop (spinor_band hC hx l)).sub (Loc.one.smul _)).congr fun S T => ?_
  --> S T : ℕ
  --> ⊢ ∑ σ ∈ range 2, ∑ W ∈ range 64, band l σ W S / bottom * (band l σ W T / bottom) - (if l = 0 then 0 else 1 + 2 * mixing ^ 2) * delta S T = term l 0 S T / bottom ^ 2
  have := bottom_ne
  --> this : bottom ≠ 0
  simp only [term, div_mul_div_comm, ← sum_div, top_eq, same_eq, Nat.reduceEqDiff, false_and, if_false]
  --> ⊢ (∑ i ∈ range 2, ∑ i_1 ∈ range 64, band l i i_1 S * band l i i_1 T) / (bottom * bottom) - … = (∑ g ∈ range 2, ∑ W ∈ range 64, band l g W S * band l g W T - (if l = 0 then 0 else bottom ^ 2 + 2 * (mixing * bottom) ^ 2) * delta S T) / bottom ^ 2
  split_ifs <;> field_simp
  --> h✝ : l = 0
  --> ⊢ ∑ x ∈ range 2, ∑ x_1 ∈ range 64, band l x x_1 S * band l x x_1 T - bottom ^ 2 * 0 * delta S T = ∑ x ∈ range 2, ∑ x_1 ∈ range 64, band l x x_1 S * band l x x_1 T - 0 * delta S T
  ring
lemma loc_dbl (l) : Loc C x (dbl (C (x + 1))) fun S T => 1 / 2 * term l 1 S T := by
  have j := loc_jump hC hx 1 1 (by omega) (by omega)
  --> j : Loc C x (hop (C (x + 1)) (C (x + 1))) (jump 1 1)
  rw [dbl_eq (hC.self _)]
  --> ⊢ Loc C x ((1 / 2) • (hop (C (x + 1)) (C (x + 1)) * hop (C (x + 1)) (C (x + 1)) - hop (C (x + 1)) (C (x + 1)))) fun S T => 1 / 2 * term l 1 S T
  exact (((j.mul j).sub j).smul _).congr fun S T => by rw [term, if_pos rfl]
lemma loc_ham (b l) : Loc C x (ham C mixing dispersion (1 / b) l x) (energy b l) :=
  (((loc_kin hC hx l).smul _).add ((loc_dbl hC hx l).smul _)).congr fun S T => by rw [energy, width_eq]; /-> ⊢ (if l = 0 then 1 else -dispersion) * (term l 0 S T / bottom ^ 2) + 1 / b * (1 / 2 * term l 1 S T) = (if l = 0 then 1 else -dispersion) / bottom ^ 2 * term l 0 S T + 1 / b / 2 * term l 1 S T -/ ring
lemma loc_defect {l} (hl : l < 2) : Loc C x (defect C mixing l x) fun S T => term l 2 S T / bottom ^ 2 := by
  have := bottom_ne
  --> this : bottom ≠ 0
  interval_cases l
  --> hl : 0 < 2  ⊢ Loc C x (defect C mixing 0 x) fun S T => term 0 2 S T / bottom ^ 2
  · exact (loc_kin hC hx 0).congr fun S T => by simp [term]
  --> hl : 1 < 2  ⊢ Loc C x (defect C mixing 1 x) fun S T => term 1 2 S T / bottom ^ 2
  have r k hk : Loc C x (hop (orb C (-mixing) x) (C (x + k)) - (if k = 0 then -mixing else 1) • 1)
      fun S T => refill k S T / bottom :=
    (((spinor_band hC hx 1).hop (hC.spinor hx k hk)).sub (Loc.one.smul _)).congr fun S T => by
      --> k : ℕ;  hk : k < 3;  S T : ℕ
      --> ⊢ ∑ σ ∈ range 2, ∑ W ∈ range 64, band 1 σ W S / bottom * ann k σ W T - (if k = 0 then -mixing else 1) * delta S T = refill k S T / bottom
      simp only [refill, div_mul_eq_mul_div, ← sum_div, top_eq, same_eq, electron_eq]
      --> ⊢ (∑ i ∈ range 2, ∑ i_1 ∈ range 64, band 1 i i_1 S * ann k i i_1 T) / bottom - … = (∑ g ∈ range 2, ∑ W ∈ range 64, band 1 g W S * ann k g W T - (if k = 0 then -(mixing * bottom) else bottom) * delta S T) / bottom
      split_ifs <;> field_simp
  refine (((r 1 (by omega)).star.mul (r 1 (by omega))).add ((r 0 (by omega)).star.mul (r 0 (by omega)))).congr fun S T => ?_
  --> S T : ℕ
  --> ⊢ ∑ W ∈ range 64, refill 1 W S / bottom * (refill 1 W T / bottom) + ∑ W ∈ range 64, refill 0 W S / bottom * (refill 0 W T / bottom) = term 1 2 S T / bottom ^ 2
  simp only [term, div_mul_div_comm, ← sum_div, Nat.reduceEqDiff, and_self, if_false, if_true]
  --> ⊢ (∑ i ∈ range 64, refill 1 i S * refill 1 i T) / (bottom * bottom) + (∑ i ∈ range 64, refill 0 i S * refill 0 i T) / (bottom * bottom) = (∑ W ∈ range 64, refill 1 W S * refill 1 W T + ∑ W ∈ range 64, refill 0 W S * refill 0 W T) / bottom ^ 2
  ring
end

structure Labelled : Prop where
  blocks : ∀ l < 4, ∀ k < 4, Blocks (4 ^ k * dim l) (label l k) (place l k) (members l k) (member l k)
  pos : ∀ l < 4, ∀ i < dim l, 0 < label l 0 i
  succ : ∀ l < 4, ∀ k < 3, ∀ i < 4 ^ (k + 1) * dim l, label l (k + 1) i = label l k (i / 4) + siteLabel (i % 4)

lemma labelled (F : Facts) : Labelled := by
  refine ⟨fun l hl k hk => ⟨fun i hi => ?_, fun b p hp => (F.1 l hl k hk).2 b ?_ p hp⟩,
    fun l hl i hi => ((F.1 l hl 0 (by omega)).1 i (by omega)).1,
    fun l hl k hk i hi => ((F.1 l hl (k + 1) (by omega)).1 i hi).2.2.2.resolve_left (by omega)⟩
  --> l : ℕ;  hl : l < 4;  k : ℕ;  hk : k < 4;  i : ℕ;  hi : i < 4 ^ k * dim l
  --> ⊢ place l k i < members l k (label l k i) ∧ member l k (label l k i) (place l k i) = i
  · have := (F.1 l hl k hk).1 i hi
    --> this : 0 < label l k i ∧ place l k i < members l k (label l k i) ∧ member l k (label l k i) (place l k i) = i ∧ (k = 0 ∨ label l k i = label l (k - 1) (i / 4) + siteLabel (i % 4))
    exact ⟨this.2.1, this.2.2.1⟩
  --> l : ℕ;  hl : l < 4;  k : ℕ;  hk : k < 4;  b p : ℕ;  hp : p < members l k b  ⊢ b < labels
  · by_contra h; /-> h : ¬b < labels  ⊢ False -/ simp [members, h] at hp

lemma every_label {l k : ℕ} {Y : ℕ → Mat} (h : ∀ b < labels, psd (members l k b) (Y b)) (b) : psd (members l k b) (Y b) := by
  by_cases c : b < labels
  --> c : b < labels
  exacts [h b c, by simp [psd, members, c]]

namespace Labelled
variable (B : Labelled) {l i : ℕ}
include B
lemma b0 (l) (hl : l < 4 := by omega) : Blocks (dim l) (label l 0) (place l 0) (members l 0) (member l 0) := by
  simpa using B.blocks l hl 0 (by omega)
lemma b1 (l) (hl : l < 4 := by omega) : Blocks (4 * dim l) (label l 1) (place l 1) (members l 1) (member l 1) :=
  B.blocks l hl 1 (by omega)
lemma b2 (l) (hl : l < 4 := by omega) : Blocks (16 * dim l) (label l 2) (place l 2) (members l 2) (member l 2) :=
  B.blocks l hl 2 (by omega)
lemma b3 (l) (hl : l < 4 := by omega) : Blocks (64 * dim l) (label l 3) (place l 3) (members l 3) (member l 3) :=
  B.blocks l hl 3 (by omega)
lemma l1 (l i) (hl : l < 4 := by omega) (hi : i < 4 * dim l := by omega) :
    label l 1 i = label l 0 (i / 4) + siteLabel (i % 4) := B.succ l hl 0 (by omega) i hi
lemma l2 (l i) (hl : l < 4 := by omega) (hi : i < 16 * dim l := by omega) :
    label l 2 i = label l 1 (i / 4) + siteLabel (i % 4) := B.succ l hl 1 (by omega) i hi
lemma l3 (l i) (hl : l < 4 := by omega) (hi : i < 64 * dim l := by omega) :
    label l 3 i = label l 2 (i / 4) + siteLabel (i % 4) := B.succ l hl 2 (by omega) i hi
lemma l20 (l a w) (hl : l < 4 := by omega) (hi : a < dim l := by omega) :
    label l 2 (16 * a + w % 16) = label l 0 a + (siteLabel (w / 4 % 4) + siteLabel (w % 4)) := by
  rw [B.l2 l (16 * a + w % 16), B.l1 l ((16 * a + w % 16) / 4), add_assoc]
  --> ⊢ label l 0 ((16 * a + w % 16) / 4 / 4) + (siteLabel ((16 * a + w % 16) / 4 % 4) + siteLabel ((16 * a + w % 16) % 4)) = …
  congr 2; omega; /-> ⊢ siteLabel ((16 * a + w % 16) / 4 % 4) = siteLabel (w / 4 % 4) -/ all_goals (congr 1; omega)
lemma l31 (l i) (hl : l < 4 := by omega) (hi : i < 64 * dim l := by omega) :
    label l 3 i = label l 1 (i / 16) + (siteLabel (i / 4 % 4) + siteLabel (i % 4)) := by
  rw [B.l3 l i, B.l2 l (i / 4), add_assoc, Nat.div_div_eq_div_mul]
end Labelled

def Keeps (Y : Mat) : Prop := ∀ S < 64, ∀ T < 64, siteLabel (S / 16) + siteLabel (S / 4 % 4) + siteLabel (S % 4) ≠
  siteLabel (T / 16) + siteLabel (T / 4 % 4) + siteLabel (T % 4) → Y S T = 0
lemma keeps_energy (F : Facts) (x) {l} (hl : l < 2) : Keeps (energy x l) := fun S hS T hT h => by
  --> ⊢ energy x l S T = 0
  have z k hk := (F.2.1 l hl k hk S hS T hT).2.2.resolve_right h
  --> z : ∀ k < 3, term l k S T = 0
  simp [energy, z]
lemma Keeps.graded {Y} (h : Keeps Y) (B : Labelled) (l Γ) (hl : l < 4 := by omega) :
    Graded (64 * dim l) (64 * dim l) (label l 3) (label l 3) 0 (onSites 64 Γ fun _ => Y) := fun i hi j hj ne => by
  --> ⊢ onSites 64 Γ (fun x => Y) i j = 0
  have e i (hi : i < 64 * dim l) : label l 3 i = label l 0 (i / 64) +
      (siteLabel (i % 64 / 16) + siteLabel (i % 64 / 4 % 4) + siteLabel (i % 64 % 4)) := by
    rw [B.l31 l i, B.l1 l (i / 16), show i / 16 / 4 = i / 64 by omega, show i % 64 / 16 = i / 16 % 4 by omega,
      show i % 64 / 4 % 4 = i / 4 % 4 by omega, show i % 64 % 4 = i % 4 by omega]
    --> ⊢ label l 0 (i / 64) + siteLabel (i / 16 % 4) + (siteLabel (i / 4 % 4) + siteLabel (i % 4)) = label l 0 (i / 64) + (siteLabel (i / 16 % 4) + siteLabel (i / 4 % 4) + siteLabel (i % 4))
    ring
  refine ite_eq_right_iff.2 fun c => mul_eq_zero_of_right _ (h _ (by omega) _ (by omega) fun k => ne ?_)
  --> c : i / 64 = j / 64
  --> k : siteLabel (i % 64 / 16) + siteLabel (i % 64 / 4 % 4) + siteLabel (i % 64 % 4) = siteLabel (j % 64 / 16) + siteLabel (j % 64 / 4 % 4) + siteLabel (j % 64 % 4)
  --> ⊢ label l 3 i = label l 3 j + 0
  rw [e i hi, e j hj, c, k, add_zero]

lemma Graded.pad {n k n' d : ℕ} {f g f' g' : ℕ → ℕ} {Y} (h : Graded n k f g d Y) (e : n' = 4 * n)
    (hf : ∀ i < n', f' i = f (i / 4) + siteLabel (i % 4)) (hg : ∀ i < 4 * k, g' i = g (i / 4) + siteLabel (i % 4)) :
    Graded n' (4 * k) f' g' d (pad 4 Y) := fun i hi j hj ne =>
  ite_eq_right_iff.2 fun c => h _ (by omega) _ (by omega) (by rw [hf i hi, hg j hj, c] at ne; /-> ne : f (i / 4) + siteLabel (j % 4) ≠ g (j / 4) + siteLabel (j % 4) + d  ⊢ f (i / 4) ≠ g (j / 4) + d -/ omega)

lemma Blocks.mm_pad {n k d i : ℕ} {f g pos sz idx Y} (B : Blocks k g pos sz idx) (h : Graded n k f g d Y)
    (hi : i / 4 < n) (Z : Mat) (a) :
    ∑ p ∈ range (sz (f (i / 4) - d)), Y (i / 4) (idx (f (i / 4) - d) p) * Z (4 * idx (f (i / 4) - d) p + i % 4) a =
      mm (4 * k) (pad 4 Y) Z i a :=
  ((app_pad four_pos k Y i fun j => Z j a).trans (B.sum _ fun j hj ne => by rw [h _ hi j hj (by omega), zero_smul])).symm

theorem trial (F : Facts) : Nonempty (Trial mixing dispersion (1 / upper)) := by
  have B := labelled F
  --> B : Labelled
  obtain ⟨-, -, ⟨D0, shapes⟩, desc, -⟩ := id F
  --> D0 : 0 < dim 2
  --> desc : ∀ l < 2, ∀ b < labels, psd (members (1 - l + 2) 0 b) fun p q => descent l (member (1 - l + 2) 0 b p) (member (1 - l + 2) 0 b q)
  refine ⟨fun l => dim (l + 2), siteOne, energy upper, potential, bondCharge, 0.000000000000001, by norm_num, D0,
    fun l hl a ha b hb => ?_, fun l hl i hi a ha z => ((shapes l hl a ha).2.2.2 i hi).resolve_left fun h => z (if_neg h),
    fun l _ _ _ _ _ _ _ _ _ hC hx => loc_ham hC hx _ _, fun l hl => ?_⟩
  --> l : ℕ;  hl : l < 2;  a : ℕ;  ha : a < dim (1 - l + 2);  b : ℕ;  hb : b < dim (1 - l + 2)
  --> ⊢ ∑ i ∈ range (4 * dim (l + 2)), siteOne l i a * siteOne l i b = delta a b
  · by_cases e : label (1 - l + 2) 0 b = label (1 - l + 2) 0 a
    swap
    --> e : ¬label (1 - l + 2) 0 b = label (1 - l + 2) 0 a
    · rw [delta, if_neg fun h => e (by rw [h])]
      --> ⊢ ∑ i ∈ range (4 * dim (l + 2)), siteOne l i a * siteOne l i b = 0
      refine sum_eq_zero fun i _ => ?_
      --> i : ℕ;  x✝ : i ∈ range (4 * dim (l + 2))
      unfold siteOne; /-> ⊢ ((if label (l + 2) 1 i = label (1 - l + 2) 0 a + drift l then tableOne l i (place (1 - l + 2) 0 a) else 0) * if label (l + 2) 1 i = label (1 - l + 2) 0 b + drift l then tableOne l i (place (1 - l + 2) 0 b) else 0) = 0 -/ split_ifs <;> first | omega | simp
    --> e : label (1 - l + 2) 0 b = label (1 - l + 2) 0 a
    obtain ⟨s1, s2, s3, -⟩ := shapes l hl a ha
    --> s1 : members (l + 2) 1 (label (1 - l + 2) 0 a + drift l) = shape l (piece l (label (1 - l + 2) 0 a)) 1
    --> s2 : place (1 - l + 2) 0 a < shape l (piece l (label (1 - l + 2) 0 a)) 0
    --> s3 : ∀ k < shape l (piece l (label (1 - l + 2) 0 a)) 0, 0 < gram k l (piece l (label (1 - l + 2) 0 a)) k
    have s4 := (shapes l hl b hb).2.1
    --> s4 : place (1 - l + 2) 0 b < shape l (piece l (label (1 - l + 2) 0 b)) 0
    have pa := (B.b0 (1 - l + 2)).1 a ha
    --> pa : place (1 - l + 2) 0 a < members (1 - l + 2) 0 (label (1 - l + 2) 0 a) ∧ member (1 - l + 2) 0 (label (1 - l + 2) 0 a) (place (1 - l + 2) 0 a) = a
    have pb := (B.b0 (1 - l + 2)).1 b hb
    --> pb : place (1 - l + 2) 0 b < members (1 - l + 2) 0 (label (1 - l + 2) 0 b) ∧ member (1 - l + 2) 0 (label (1 - l + 2) 0 b) (place (1 - l + 2) 0 b) = b
    rw [e] at s4 pb
    --> s4 : place (1 - l + 2) 0 b < shape l (piece l (label (1 - l + 2) 0 a)) 0
    --> pb : place (1 - l + 2) 0 b < members (1 - l + 2) 0 (label (1 - l + 2) 0 a) ∧ member (1 - l + 2) 0 (label (1 - l + 2) 0 a) (place (1 - l + 2) 0 b) = b
    refine ((B.b1 (l + 2)).sum (label (1 - l + 2) 0 a + drift l) fun i _ h => mul_eq_zero_of_left (if_neg h) _).trans ?_
    --> ⊢ ∑ p ∈ range (members (l + 2) 1 (label (1 - l + 2) 0 a + drift l)), (if label (l + 2) 1 (member (l + 2) 1 (label (1 - l + 2) 0 a + drift l) p) = label (1 - l + 2) 0 a + drift l then tableOne l (member (l + 2) 1 (label (1 - l + 2) 0 a + drift l) p) (place (1 - l + 2) 0 a) else 0) * siteOne l (member (l + 2) 1 (label (1 - l + 2) 0 a + drift l) p) b = delta a b
    generalize hc : piece l (label (1 - l + 2) 0 a) = c at s1 s2 s3 s4
    --> c : ℕ;  hc : piece l (label (1 - l + 2) 0 a) = c
    --> s1 : members (l + 2) 1 (label (1 - l + 2) 0 a + drift l) = shape l c 1
    --> s2 : place (1 - l + 2) 0 a < shape l c 0;  s3 : ∀ k < shape l c 0, 0 < gram k l c k
    --> s4 : place (1 - l + 2) 0 b < shape l c 0
    refine Eq.trans (sum_congr (congrArg _ s1) fun p hp => ?_) ((gram_schmidt (m := shape l c 1) (a := raw l c)
      (q := fun k p => ortho k l c p) (T := fun k r => gram k l c r) (fun k r h1 h2 => by rw [gram, if_pos ⟨h1, h2⟩])
      (fun k h1 p h2 => by rw [ortho, if_pos ⟨h1, h2⟩]) s3 s2 s4).trans
      (if_congr ⟨fun h => by rw [← pa.2, h, pb.2], congrArg _⟩ rfl rfl))
    --> p : ℕ;  hp : p ∈ range (shape l c 1)
    --> ⊢ … = ortho (place (1 - l + 2) 0 a) l c p / √(gram (place (1 - l + 2) 0 a) l c (place (1 - l + 2) 0 a)) * (ortho (place (1 - l + 2) 0 b) l c p / √(gram (place (1 - l + 2) 0 b) l c (place (1 - l + 2) 0 b)))
    obtain ⟨-, m1, m2⟩ := (B.b1 (l + 2)).2 _ p (s1 ▸ mem_range.1 hp)
    --> m1 : label (l + 2) 1 (member (l + 2) 1 (label (1 - l + 2) 0 a + drift l) p) = label (1 - l + 2) 0 a + drift l
    --> m2 : place (l + 2) 1 (member (l + 2) 1 (label (1 - l + 2) 0 a + drift l) p) = p
    simp only [siteOne, tableOne, m1, m2, e, Nat.add_sub_cancel, pa.1, pb.1, if_true, hc, unit]
  --> l : ℕ;  hl : l < 2
  --> ⊢ Psd (dim (1 - l + 2)) ((potential (1 - l) - diag fun x => 1e-15) - conj (4 * dim (l + 2)) (siteOne l) (pad 4 (potential l)) - conj (64 * dim (l + 2)) (three (fun l => dim (l + 2)) siteOne l) (onSites 64 (fun x => 1) fun x => energy upper l))
  have ll : 1 - (1 - l) = l := by omega
  have g1 l : Graded (4 * dim (l + 2)) (dim (1 - l + 2)) (label (l + 2) 1) (label (1 - l + 2) 0) (drift l) (siteOne l) :=
    fun _ _ _ _ h => if_neg h
  have g1' := g1 (1 - l)
  --> g1' : Graded (4 * dim (1 - l + 2)) (dim (1 - (1 - l) + 2)) (label (1 - l + 2) 1) (label (1 - (1 - l) + 2) 0) (drift (1 - l)) (siteOne (1 - l))
  rw [ll] at g1'
  --> g1' : Graded (4 * dim (1 - l + 2)) (dim (l + 2)) (label (1 - l + 2) 1) (label (l + 2) 0) (drift (1 - l)) (siteOne (1 - l))
  have g2 := ((g1 l).pad (n' := 16 * dim (l + 2)) (by omega) (fun i _ => B.l2 (l + 2) i) fun i _ => B.l1 (1 - l + 2) i).mm g1'
  --> g2 : Graded (16 * dim (l + 2)) (dim (l + 2)) (fun i => label (l + 2) 2 i) (label (l + 2) 0) (drift l + drift (1 - l)) (mm (4 * dim (1 - l + 2)) (pad 4 (siteOne l)) (siteOne (1 - l)))
  have g3 := (g2.pad (n' := 64 * dim (l + 2)) (by omega) (fun i _ => B.l3 (l + 2) i) fun i _ => B.l1 (l + 2) i).mm (g1 l)
  --> g3 : Graded (64 * dim (l + 2)) (dim (1 - l + 2)) (fun i => label (l + 2) 3 i) (label (1 - l + 2) 0) (drift l + drift (1 - l) + drift l) (mm (4 * dim (l + 2)) (pad 4 (mm (4 * dim (1 - l + 2)) (pad 4 (siteOne l)) (siteOne (1 - l)))) (siteOne l))
  have gh := (keeps_energy F upper hl).graded B (l + 2) fun _ => 1
  --> gh : Graded (64 * dim (l + 2)) (64 * dim (l + 2)) (label (l + 2) 3) (label (l + 2) 3) 0 (onSites 64 (fun x => 1) fun x => energy upper l)
  have gp l : Graded (dim (l + 2)) (dim (l + 2)) (label (l + 2) 0) (label (l + 2) 0) 0 (potential l) :=
    fun _ _ _ _ h => if_neg h
  have gy := (gp l).pad rfl (fun i _ => B.l1 (l + 2) i) fun i _ => B.l1 (l + 2) i
  --> gy : Graded (4 * dim (l + 2)) (4 * dim (l + 2)) (fun i => label (l + 2) 1 i) (fun i => label (l + 2) 1 i) 0 (pad 4 (potential l))
  have e2 i (hi : i < 16 * dim (l + 2)) a (ha : a < dim (l + 2)) : siteTwo l i a = two (fun l => dim (l + 2)) siteOne l i a :=
    (B.b0 (l + 2)).cached g2 hi ha (sumTwo l i) ((B.b0 (1 - l + 2)).mm_pad (g1 l) (by omega) _ _)
  have e3 i (hi : i < 64 * dim (l + 2)) a (ha : a < dim (1 - l + 2)) :
      siteThree l i a = three (fun l => dim (l + 2)) siteOne l i a := by
    refine (B.b0 (1 - l + 2)).cached g3 hi ha (sumThree l i) (Eq.trans ?_ ((B.b0 (l + 2)).mm_pad g2 (by omega) _ _))
    --> ⊢ sumThree l i a = ∑ p ∈ range (members (l + 2) 0 (label (l + 2) 2 (i / 4) - (drift l + drift (1 - l)))), mm (4 * dim (1 - l + 2)) (pad 4 (siteOne l)) (siteOne (1 - l)) (i / 4) (member (l + 2) 0 (label (l + 2) 2 (i / 4) - (drift l + drift (1 - l))) p) * siteOne l (4 * member (l + 2) 0 (label (l + 2) 2 (i / 4) - (drift l + drift (1 - l))) p + i % 4) a
    exact sum_congr rfl fun p hp => congrArg (· * _) (e2 _ (by omega) _ ((B.b0 (l + 2)).2 _ p (mem_range.1 hp)).1)
  have e4 i (hi : i < 64 * dim (l + 2)) a (ha : a < dim (1 - l + 2)) : withEnergy l i a =
      mm (64 * dim (l + 2)) (onSites 64 (fun _ => 1) fun _ => energy upper l) (three (fun l => dim (l + 2)) siteOne l) i a := by
    have g := gh.mm g3
    --> g : Graded (64 * dim (l + 2)) (dim (1 - l + 2)) (label (l + 2) 3) (label (1 - l + 2) 0) (0 + (drift l + drift (1 - l) + drift l)) (mm (64 * dim (l + 2)) (onSites 64 (fun x => 1) fun x => energy upper l) (mm (4 * dim (l + 2)) (pad 4 (mm (4 * dim (1 - l + 2)) (pad 4 (siteOne l)) (siteOne (1 - l)))) (siteOne l)))
    rw [zero_add] at g
    --> g : Graded (64 * dim (l + 2)) (dim (1 - l + 2)) (label (l + 2) 3) (label (1 - l + 2) 0) (drift l + drift (1 - l) + drift l) …
    refine (B.b0 (1 - l + 2)).cached g hi ha (sumEnergy l i) (Eq.trans ?_
      (app_onSites (F := fun j => three (fun l => dim (l + 2)) siteOne l j a) hi _ _).symm)
    --> ⊢ sumEnergy l i a = 1 * ∑ T ∈ range 64, energy upper l (i % 64) T * three (fun l => dim (l + 2)) siteOne l (64 * (i / 64) + T) a
    rw [one_mul]
    --> ⊢ sumEnergy l i a = …
    exact sum_congr rfl fun T hT => congrArg _ (e3 _ (by rw [mem_range] at hT; omega) a ha)
  --> e4 : ∀ i < 64 * dim (l + 2), ∀ a < dim (1 - l + 2), withEnergy l i a = mm (64 * dim (l + 2)) (onSites 64 (fun x => 1) fun x => energy upper l) (three (fun l => dim (l + 2)) siteOne l) i a
  refine (B.b0 (1 - l + 2)).psd ((((gp _).sub (.diag _)).sub (gy.conj (g1 l))).sub (gh.conj g3)) fun b v => ?_
  --> b : ℕ;  v : ℕ → ℝ
  --> ⊢ 0 ≤ bf (members (1 - l + 2) 0 b) (fun p q => … (member (1 - l + 2) 0 b p) (member (1 - l + 2) 0 b q)) v v
  refine (psd_of (every_label (desc l hl) b) v).trans_eq (bf_congr fun p hp q hq => ?_)
  --> p : ℕ;  hp : p < members (1 - l + 2) 0 b;  q : ℕ;  hq : q < members (1 - l + 2) 0 b
  --> ⊢ descent l (member (1 - l + 2) 0 b p) (member (1 - l + 2) 0 b q) = …
  have ha := ((B.b0 (1 - l + 2)).2 b p hp).1
  --> ha : member (1 - l + 2) 0 b p < dim (1 - l + 2)
  have hc := ((B.b0 (1 - l + 2)).2 b q hq).1
  --> hc : member (1 - l + 2) 0 b q < dim (1 - l + 2)
  have same := ((B.b0 (1 - l + 2)).2 b q hq).2.1.trans ((B.b0 (1 - l + 2)).2 b p hp).2.1.symm
  --> same : label (1 - l + 2) 0 (member (1 - l + 2) 0 b q) = label (1 - l + 2) 0 (member (1 - l + 2) 0 b p)
  generalize member _ 0 b p = a, member _ 0 b q = c at ha hc same ⊢
  --> a c : ℕ;  ha : a < dim (1 - l + 2);  hc : c < dim (1 - l + 2)
  --> same : label (1 - l + 2) 0 c = label (1 - l + 2) 0 a  ⊢ descent l a c = … a c
  simp only [descent, Pi.sub_apply, conj_eq, across, same, if_true, one_ne_zero, if_false]
  refine congrArg₂ _ (congrArg₂ _ rfl ?_) ?_
  --> ⊢ ∑ p ∈ range (members (l + 2) 1 (label (1 - l + 2) 0 a + drift l)), siteOne l (member (l + 2) 1 (label (1 - l + 2) 0 a + drift l) p) a * sumPotential l (member (l + 2) 1 (label (1 - l + 2) 0 a + drift l) p) c = ∑ a_1 ∈ range (4 * dim (l + 2)), siteOne l a_1 a * mm (4 * dim (l + 2)) (pad 4 (potential l)) (siteOne l) a_1 c
  · rw [(B.b1 (l + 2)).sum _ fun i hi h => mul_eq_zero_of_left (g1 l i hi a ha h) _]
    --> ⊢ … = ∑ p ∈ range (members (l + 2) 1 (label (1 - l + 2) 0 a + drift l)), siteOne l (member (l + 2) 1 (label (1 - l + 2) 0 a + drift l) p) a * mm (4 * dim (l + 2)) (pad 4 (potential l)) (siteOne l) (member (l + 2) 1 (label (1 - l + 2) 0 a + drift l) p) c
    refine sum_congr rfl fun p hp => congrArg _ ?_
    --> hp✝ : p✝ < members (1 - l + 2) 0 b
    --> hp : p ∈ range (members (l + 2) 1 (label (1 - l + 2) 0 a + drift l))
    --> ⊢ sumPotential l (member (l + 2) 1 (label (1 - l + 2) 0 a + drift l) p) c = mm (4 * dim (l + 2)) (pad 4 (potential l)) (siteOne l) (member (l + 2) 1 (label (1 - l + 2) 0 a + drift l) p) c
    have := ((B.b1 (l + 2)).2 _ p (mem_range.1 hp)).1
    --> this : member (l + 2) 1 (label (1 - l + 2) 0 a + drift l) p < 4 * dim (l + 2)
    exact (B.b0 (l + 2)).mm_pad (gp l) (by omega) _ _
  · refine Eq.trans (sum_congr rfl fun p hp => ?_)
      ((B.b3 (l + 2)).sum _ fun i hi h => mul_eq_zero_of_left (g3 i hi a ha h) _).symm
    --> hp✝ : p✝ < members (1 - l + 2) 0 b
    --> hp : p ∈ range (members (l + 2) 3 (label (1 - l + 2) 0 a + (drift l + drift (1 - l) + drift l)))
    --> ⊢ (long)
    have := ((B.b3 (l + 2)).2 _ p (mem_range.1 hp)).1
    --> this : member (l + 2) 3 (label (1 - l + 2) 0 a + (drift l + drift (1 - l) + drift l)) p < 64 * dim (l + 2)
    --> ⊢ (long)
    rw [e3 _ this a ha, e4 _ this c hc]; rfl

end Tasaki
end

noncomputable section
namespace Tasaki
open Numerics

def lossMat (l : ℕ) : Mat := diag (fun i => metric l (i / 4)) -
  ∑ e ∈ range (emissions l), conj (dim (1 - l)) (krausEntry l e) (diag (metric (1 - l)))
def slackMat (l : ℕ) : Mat := onSites 64 (metric l) (fun _ => window l) + pad 4 (fullValue l) -
  ∑ e ∈ range (emissions l), conj (16 * dim (1 - l)) (pad 16 (krausEntry l e)) (fullValue (1 - l))

lemma fullValue_eq (l) : fullValue l = bareValue l - diag fun i => tilt l (i / 16) := rfl
lemma bare_symm (l i j) : bareValue l i j = bareValue l j i := if_congr eq_comm (by rw [max_comm, min_comm]) rfl
lemma full_symm (l i j) : fullValue l i j = fullValue l j i :=
  by rw [fullValue, fullValue, bare_symm]; /-> ⊢ (bareValue l j i - if i = j then tilt l (i / 16) else 0) = bareValue l j i - if j = i then tilt l (j / 16) else 0 -/ grind
lemma full_graded (l n) : Graded n n (label l 2) (label l 2) 0 (fullValue l) := by
  rw [fullValue_eq]; /-> ⊢ Graded n n (label l 2) (label l 2) 0 (bareValue l - diag fun i => tilt l (i / 16)) -/ exact Graded.sub (fun _ _ _ _ h => if_neg h) (.diag _)
lemma Graded.sum {n f} {s : Finset ℕ} {Y : ℕ → Mat} (a : ∀ e, Graded n n f f 0 (Y e)) : Graded n n f f 0 (∑ e ∈ s, Y e) :=
  fun i hi j hj h => by simp [a _ i hi j hj h]
lemma head_zero {l g i} (h : 4 * few ≤ i) : head l g i = 0 := if_neg (by omega)
lemma ferro_zero {l f i} (h : 64 * few ≤ i) : ferro l f i = 0 := sum_eq_zero fun g _ => by rw [head_zero (by omega), zero_mul]

lemma words {K u v : ℕ} (hK : K ≤ 68719476736) (hu : u ≤ 549755813887) (hv : v < 34359738368) :
    2 ^ 53 * highWord K u v + lowWord K u v + 2 ^ 70 * u + 2 ^ 35 * v + 2 ^ 73 * K = 2 ^ 35 * (K * u) + K * v + 2 ^ 110 := by
  have h w : K * w = 262144 * (K / 262144 * w) + K % 262144 * w := by rw [← mul_assoc, ← add_mul, Nat.div_add_mod]
  rw [highWord, lowWord, h u, h v]
  clear h
  generalize K / 262144 * u = a, K % 262144 * u = b, K / 262144 * v = c, K % 262144 * v = d
  --> a b c d : ℕ
  --> ⊢ 2 ^ 53 * (a + (b + (34359738368 - v)) / 262144 + c / 34359738368 + (549755813887 - u) * 131072 + (68719476736 - K) * 1048576) + ((b + (34359738368 - v)) % 262144 * 34359738368 + c % 34359738368 * 262144 + d) + 2 ^ 70 * u + 2 ^ 35 * v + 2 ^ 73 * K = 2 ^ 35 * (262144 * a + b) + (262144 * c + d) + 2 ^ 110
  omega

lemma wholeDot_eq (a t n) :
    wholeDot a t n = ∑ k ∈ range n, ((wholeKraus (a + k) : ℝ) / 34359738368 - 1) * decoded (t + k) := by
  induction n with
  --> ⊢ wholeDot a t 0 = ∑ k ∈ range 0, (↑(wholeKraus (a + k)) / 34359738368 - 1) * decoded (t + k)
  | zero => simp [wholeDot]
  | succ n ih =>
    --> ih : wholeDot a t n = ∑ k ∈ range n, (↑(wholeKraus (a + k)) / 34359738368 - 1) * decoded (t + k)
    --> ⊢ wholeDot a t (n + 1) = ∑ k ∈ range (n + 1), (↑(wholeKraus (a + k)) / 34359738368 - 1) * decoded (t + k)
    rw [sum_range_succ, ← ih]
    --> ⊢ wholeDot a t (n + 1) = wholeDot a t n + (↑(wholeKraus (a + n)) / 34359738368 - 1) * decoded (t + n)
    have le (x : ℕ) : (if x ≤ 549755813887 then x else 0) ≤ 549755813887 := by split_ifs <;> omega
    have h := congrArg (Nat.cast (R := ℝ)) (words (K := wholeKraus (a + n)) (u := leading (t + n))
      (by rw [wholeKraus]; exact min_le_left _ _) (by rw [leading]; exact le _) ((lowSum (t + n)).mod_lt (by omega)))
    --> h : ↑(2 ^ 53 * highWord (wholeKraus (a + n)) (leading (t + n)) (lowSum (t + n) % 34359738368) + lowWord (wholeKraus (a + n)) (leading (t + n)) (lowSum (t + n) % 34359738368) + 2 ^ 70 * leading (t + n) + 2 ^ 35 * (lowSum (t + n) % 34359738368) + 2 ^ 73 * wholeKraus (a + n)) = ↑(2 ^ 35 * (wholeKraus (a + n) * leading (t + n)) + wholeKraus (a + n) * (lowSum (t + n) % 34359738368) + 2 ^ 110)
    simp only [wholeDot, decoded, small, lowUnit, highUnit, tiny, sum_range_succ, Nat.cast_add, Nat.cast_mul, Nat.cast_pow,
      Nat.cast_ofNat, Nat.cast_one] at h ⊢
    --> h : 2 ^ 53 * ↑(highWord (wholeKraus (a + n)) (leading (t + n)) (lowSum (t + n) % 34359738368)) + ↑(lowWord (wholeKraus (a + n)) (leading (t + n)) (lowSum (t + n) % 34359738368)) + 2 ^ 70 * ↑(leading (t + n)) + 2 ^ 35 * ↑(lowSum (t + n) % 34359738368) + 2 ^ 73 * ↑(wholeKraus (a + n)) = 2 ^ 35 * (↑(wholeKraus (a + n)) * ↑(leading (t + n))) + ↑(wholeKraus (a + n)) * ↑(lowSum (t + n) % 34359738368) + 2 ^ 110
    --> ⊢ (long)
    linear_combination h / 2 ^ 101

lemma decoded_sum {t} (h : 0 < leading t) : decoded t = ∑ k ∈ range (part 0 t),
    ((wholeKraus (part 1 t + k) : ℝ) / 34359738368 - 1) * (wholeValue (part 2 t + k) / 2147483648 - 64) := by
  have key (hi lo s n w u : ℕ) (a : w = hi % 131072 * 262144 + lo)
      (b : u = hi / 131072 + w / 34359738368 + (n + 2) * 137438953472 - s) (c : 0 < u) :
      34359738368 * u + w % 34359738368 + 34359738368 * s = 262144 * hi + lo + (n + 2) * 4722366482869645213696 := by omega
  have clamp {u x : ℕ} (e : u = if x ≤ 549755813887 then x else 0) (p : 0 < u) : u = x := by split_ifs at e <;> omega
  have e := congrArg (Nat.cast (R := ℝ)) (key (highSum t) _ _ (part 0 t) (lowSum t) (leading t) (lowSum.eq_1 t) (clamp (leading.eq_1 t) h) h)
  --> e : ↑(34359738368 * leading t + lowSum t % 34359738368 + 34359738368 * ∑ k ∈ range (part 0 t), (4 * wholeKraus (part 1 t + k) + wholeValue (part 2 t + k))) = ↑(262144 * highSum t + ∑ k ∈ range (part 0 t), wholeKraus (part 1 t + k) % 262144 * wholeValue (part 2 t + k) + (part 0 t + 2) * 4722366482869645213696)
  have each (K X : ℕ) : ((K : ℝ) / 34359738368 - 1) * (X / 2147483648 - 64) =
      (262144 * ((K / 262144 * X : ℕ) : ℝ) + (K % 262144 * X : ℕ) - 34359738368 * (4 * K + X : ℕ)) / 2 ^ 66 + 64 := by
    have h := congrArg (Nat.cast (R := ℝ)) (Nat.div_add_mod K 262144)
    --> h : ↑(262144 * (K / 262144) + K % 262144) = ↑K
    push_cast at h ⊢
    --> h : 262144 * ↑(K / 262144) + ↑(K % 262144) = ↑K
    --> ⊢ … = (262144 * (↑(K / 262144) * ↑X) + ↑(K % 262144) * ↑X - 34359738368 * (4 * ↑K + ↑X)) / 2 ^ 66 + 64
    rw [← h]; /-> ⊢ ((262144 * ↑(K / 262144) + ↑(K % 262144)) / 34359738368 - 1) * (↑X / 2147483648 - 64) = (… - 34359738368 * (4 * (262144 * ↑(K / 262144) + ↑(K % 262144)) + ↑X)) / 2 ^ 66 + 64 -/ ring
  simp only [each, sum_add_distrib (M := ℝ), ← sum_div, sum_sub_distrib, ← mul_sum (R := ℝ), ← Nat.cast_sum, sum_const, card_range,
    nsmul_eq_mul]
  --> ⊢ decoded t = (262144 * ↑(∑ x ∈ range (part 0 t), wholeKraus (part 1 t + x) / 262144 * wholeValue (part 2 t + x)) + ↑(∑ x ∈ range (part 0 t), wholeKraus (part 1 t + x) % 262144 * wholeValue (part 2 t + x)) - 34359738368 * ↑(∑ x ∈ range (part 0 t), (4 * wholeKraus (part 1 t + x) + wholeValue (part 2 t + x)))) / 2 ^ 66 + ↑(part 0 t) * 64
  simp only [highSum, Nat.cast_add, Nat.cast_mul, Nat.cast_ofNat] at e
  --> e : 34359738368 * ↑(leading t) + ↑(lowSum t % 34359738368) + 34359738368 * ↑(∑ k ∈ range (part 0 t), …) = 262144 * ↑(∑ k ∈ range (part 0 t), wholeKraus (part 1 t + k) / 262144 * wholeValue (part 2 t + k)) + ↑(∑ k ∈ range (part 0 t), …) + (↑(part 0 t) + 2) * 4722366482869645213696
  rw [decoded, small, tiny]; /-> ⊢ (↑(leading t) + ↑(lowSum t % 34359738368) * (1 / 34359738368)) * (16 * (1 / 34359738368)) - 128 = … -/ linarith

lemma chunks_lt {c k} (h : k < chunks c) : c < 2 * columns := by
  rw [chunks] at h; /-> h : k < if c < columns then if isPlain c = 0 then needed c else 0 else if c < 2 * columns ∧ 0 < grid ∧ 0 < isPlain (c - columns) then needed (c - columns) else 0 -/ split_ifs at h <;> omega

section
variable (F : Facts) {l : ℕ} (hl : l < 2)
include F hl

lemma basics : 0 < dim l ∧ few ≤ dim l ∧ (∀ m < dim l, 0 < metric l m) ∧ psd 16 fun i j => -fullValue l i j :=
  F.2.2.2.2.1.2.2.2 l hl

lemma kraus_sum (e i) (w : ℕ → ℝ) : ∑ a ∈ range (dim (1 - l)), krausEntry l e a i * w a =
    ∑ k ∈ range (members (1 - l) 0 (target l e 1 i)), kraus l e i k * w (member (1 - l) 0 (target l e 1 i) k) := by
  have B := (labelled F).b0 (1 - l)
  --> B : Blocks (dim (1 - l)) (label (1 - l) 0) (place (1 - l) 0) (members (1 - l) 0) (member (1 - l) 0)
  refine (B.sum (target l e 1 i) fun a _ h => mul_eq_zero_of_left (if_neg h) _).trans (sum_congr rfl fun k hk => ?_)
  --> k : ℕ;  hk : k ∈ range (members (1 - l) 0 (target l e 1 i))
  --> ⊢ (if label (1 - l) 0 … = target l e 1 i then kraus l e i (place (1 - l) 0 (member (1 - l) 0 (target l e 1 i) k)) else 0) * w (member (1 - l) 0 (target l e 1 i) k) = kraus l e i k * w (member (1 - l) 0 (target l e 1 i) k)
  obtain ⟨-, a, b⟩ := B.2 _ k (mem_range.1 hk)
  --> a : label (1 - l) 0 (member (1 - l) 0 (target l e 1 i) k) = target l e 1 i
  --> b : place (1 - l) 0 (member (1 - l) 0 (target l e 1 i) k) = k
  simp only [krausEntry, a, b, if_true]

lemma kraus_head (g e a) : app (4 * dim l) (krausEntry l e) (head l g) a = (sent l 0 g e a + root * sent l 1 g e a) / scale := by
  have := (basics F hl).2.1
  --> this : few ≤ dim l
  rw [app, sum_few (k := 4 * few) (by omega) fun i h _ => by rw [head_zero h, smul_zero]]
  --> ⊢ ∑ i ∈ range (4 * few), krausEntry l e a i • head l g i = (sent l 0 g e a + root * sent l 1 g e a) / scale
  simp only [sent, mul_sum, ← sum_add_distrib, sum_div]
  --> ⊢ … = ∑ i ∈ range (4 * few), (krausPart l 0 e a i * head l g i + root * (krausPart l 1 e a i * head l g i)) / scale
  refine sum_congr rfl fun i _ => ?_
  --> i : ℕ;  x✝ : i ∈ range (4 * few)  ⊢ krausEntry l e a i • head l g i = …
  simp only [krausEntry, krausPart, kraus, smul_eq_mul]; /-> ⊢ (if label (1 - l) 0 a = target l e 1 i then (krausParts l 0 e i (place (1 - l) 0 a) + root * krausParts l 1 e i (place (1 - l) 0 a)) / scale else 0) * head l g i = ((if label (1 - l) 0 a = target l e 1 i then krausParts l 0 e i (place (1 - l) 0 a) else 0) * head l g i + root * ((if label (1 - l) 0 a = target l e 1 i then krausParts l 1 e i (place (1 - l) 0 a) else 0) * head l g i)) / scale -/ split_ifs <;> ring

lemma sent_zero {g p e a} (hg : g < family) (hp : p < 2) (he : e < emissions l) (h : few ≤ a) (ha : a < dim (1 - l)) :
    sent l p g e a = 0 := ((F.2.2.2.2.2.2.1 l hl g hg p hp).1 e he a ha).resolve_left (by omega)

lemma conserved {g n i} (hg : g < family) (hn : n < 2) (hi : i < 4 * dim l) :
    ∑ e ∈ range (emissions l), ∑ a ∈ range (dim (1 - l)), krausEntry l e a i *
      (metric (1 - l) a * memoryCharge (1 - l) a ^ n * app (4 * dim l) (krausEntry l e) (head l g) a) =
    metric l (i / 4) * (memoryCharge l (i / 4) + filling (i % 4) - share l) ^ n * head l g i := by
  have h p hp := (F.2.2.2.2.2.2.1 l hl g hg p hp).2 n hn i hi
  --> h : ∀ p < 2, ∑ e ∈ range (emissions l), ∑ a ∈ range few, times p (krausPart l 0 e a i) (krausPart l 1 e a i) (weighted l 0 n g e a) (weighted l 1 n g e a) = scale ^ 2 * metricPart l p (i / 4) * (memoryCharge l (i / 4) + ↑(filling (i % 4)) - share l) ^ n * head l g i
  have s := F.2.2.2.2.1.1.ne'
  --> s : scale ≠ 0
  have r : square = root ^ 2 := (Real.sq_sqrt (by unfold square; positivity)).symm
  have := congrArg₂ (fun a b => (a + root * b) / scale ^ 2) (h 0 (by omega)) (h 1 (by omega))
  simp only [mul_sum, ← sum_add_distrib, sum_div] at this
  refine Eq.trans (sum_congr rfl fun e he => ?_) (this.trans (by rw [metric]; /-> ⊢ (scale ^ 2 * metricPart l 0 (i / 4) * … * head l g i + root * (scale ^ 2 * metricPart l 1 (i / 4) * (memoryCharge l (i / 4) + ↑(filling (i % 4)) - share l) ^ n * head l g i)) / scale ^ 2 = (metricPart l 0 (i / 4) + root * metricPart l 1 (i / 4)) * (memoryCharge l (i / 4) + ↑(filling (i % 4)) - share l) ^ n * head l g i -/ field_simp))
  --> e : ℕ;  he : e ∈ range (emissions l)
  --> ⊢ … = ∑ i_1 ∈ range few, (times 0 (krausPart l 0 e i_1 i) (krausPart l 1 e i_1 i) (weighted l 0 n g e i_1) (weighted l 1 n g e i_1) + root * times 1 (krausPart l 0 e i_1 i) (krausPart l 1 e i_1 i) (weighted l 0 n g e i_1) (weighted l 1 n g e i_1)) / scale ^ 2
  rw [mem_range] at he
  --> he : e < emissions l
  simp only [kraus_head F hl]
  --> ⊢ ∑ x ∈ range (dim (1 - l)), krausEntry l e x i * (metric (1 - l) x * memoryCharge (1 - l) x ^ n * ((sent l 0 g e x + root * sent l 1 g e x) / scale)) = …
  rw [sum_few (basics F (l := 1 - l) (by omega)).2.1 fun a h ha => by simp [sent_zero F hl hg _ he h ha]]
  --> ⊢ ∑ i_1 ∈ range few, krausEntry l e i_1 i * (metric (1 - l) i_1 * memoryCharge (1 - l) i_1 ^ n * ((sent l 0 g e i_1 + root * sent l 1 g e i_1) / scale)) = …
  refine sum_congr rfl fun a _ => ?_
  --> a : ℕ;  x✝ : a ∈ range few
  --> ⊢ krausEntry l e a i * (metric (1 - l) a * memoryCharge (1 - l) a ^ n * ((sent l 0 g e a + root * sent l 1 g e a) / scale)) = (times 0 (krausPart l 0 e a i) (krausPart l 1 e a i) (weighted l 0 n g e a) (weighted l 1 n g e a) + root * times 1 (krausPart l 0 e a i) (krausPart l 1 e a i) (weighted l 0 n g e a) (weighted l 1 n g e a)) / scale ^ 2
  simp only [weighted, times, metric, r, if_true, one_ne_zero, if_false, krausEntry, krausPart, kraus]
  split_ifs <;> ring

lemma kraus_ferro (f e j) : app (64 * dim l) (pad 16 (krausEntry l e)) (ferro l f) j =
    ∑ g ∈ range family, app (4 * dim l) (krausEntry l e) (head l g) (j / 16) * rest l f g (j % 16) := by
  have m : j % 16 < 16 := by omega
  rw [show 64 * dim l = 16 * (4 * dim l) by ring, app_pad (by omega)]
  --> ⊢ app (4 * dim l) (krausEntry l e) (fun m => ferro l f (16 * m + j % 16)) (j / 16) = …
  simp only [app, ferro, divk _ m, modk _ m, smul_eq_mul, mul_sum, sum_mul, mul_assoc]
  --> ⊢ ∑ x ∈ range (4 * dim l), ∑ i ∈ range family, krausEntry l e (j / 16) x * (head l i x * rest l f i (j % 16)) = ∑ x ∈ range family, ∑ x_1 ∈ range (4 * dim l), krausEntry l e (j / 16) x_1 * (head l x x_1 * rest l f x (j % 16))
  exact sum_comm

lemma term_ferro {f k S} (hf : f < family) (hk : k < 3) (hS : S < 64) (m) :
    ∑ T ∈ range 64, term l k S T * ferro l f (64 * m + T) = 0 := by
  by_cases h : m < few
  --> h : m < few
  exacts [(F.2.2.2.2.2.1 l hl f hf).1 k hk m h S hS, sum_eq_zero fun T _ => by rw [ferro_zero (by omega), mul_zero]]

lemma bare_kills {f} (hf : f < family) : Kills (64 * dim l) (pad 4 (bareValue l)) (ferro l f) := fun i hi => by
  --> ⊢ app (64 * dim l) (pad 4 (bareValue l)) (ferro l f) i = 0
  have := (basics F hl).2.1
  --> this : few ≤ dim l
  rw [show 64 * dim l = 4 * (16 * dim l) by ring, app_pad four_pos, app,
    sum_few (k := 16 * few) (by omega) fun j h _ => by rw [ferro_zero (by omega), smul_zero]]
  --> ⊢ ∑ i_1 ∈ range (16 * few), bareValue l (i / 4) i_1 • ferro l f (4 * i_1 + i % 4) = 0
  exact (F.2.2.2.2.2.1 l hl f hf).2.2.1 (i % 4) (by omega) (i / 4) (by omega)

lemma bare_onward {f e i} (hf : f < family) (he : e < emissions l) (hi : i < 16 * dim (1 - l)) :
    app (16 * dim (1 - l)) (bareValue (1 - l)) (app (64 * dim l) (pad 16 (krausEntry l e)) (ferro l f)) i = 0 := by
  have h p (hp : p < 2) : ∑ j ∈ range (16 * dim (1 - l)), bareValue (1 - l) i j * onward l p f e j = 0 := by
    have := (basics F (l := 1 - l) (by omega)).2.1
    --> this : few ≤ dim (1 - l)
    have z j (h : 16 * few ≤ j) (hj : j < 16 * dim (1 - l)) : onward l p f e j = 0 := sum_eq_zero fun g hg => by
      --> j : ℕ;  h : 16 * few ≤ j;  hj : j < 16 * dim (1 - l);  g : ℕ;  hg : g ∈ range family
      --> ⊢ sent l p g e (j / 16) * rest l f g (j % 16) = 0
      rw [sent_zero F hl (mem_range.1 hg) hp he (by omega) (by omega), zero_mul]
    rw [sum_few (k := 16 * few) (by omega) fun j h hj => by rw [z j h hj, mul_zero]]
    --> ⊢ ∑ i_1 ∈ range (16 * few), bareValue (1 - l) i i_1 * onward l p f e i_1 = 0
    rcases (F.2.2.2.2.2.1 l hl f hf).2.2.2 p hp e he with z | z
    --> z : ∑ j ∈ range (16 * few), |onward l p f e j| = 0
    · exact sum_eq_zero fun j hj => mul_eq_zero_of_right _
        (abs_eq_zero.1 ((sum_eq_zero_iff_of_nonneg fun _ _ => abs_nonneg _).1 z j hj))
    --> z : ∀ i < 16 * dim (1 - l), ∑ j ∈ range (16 * few), bareValue (1 - l) i j * onward l p f e j = 0
    · exact z i hi
  have := congrArg₂ (fun a b => (a + root * b) / scale) (h 0 (by omega)) (h 1 (by omega))
  --> this : (∑ j ∈ range (16 * dim (1 - l)), bareValue (1 - l) i j * onward l 0 f e j + root * ∑ j ∈ range (16 * dim (1 - l)), bareValue (1 - l) i j * onward l 1 f e j) / scale = (0 + root * 0) / scale
  simp only [onward, mul_sum, ← sum_add_distrib, sum_div, mul_zero, add_zero, zero_div] at this
  --> this : ∑ x ∈ range (16 * dim (1 - l)), ∑ i_1 ∈ range family, (bareValue (1 - l) i x * (sent l 0 i_1 e (x / 16) * rest l f i_1 (x % 16)) + root * (bareValue (1 - l) i x * (sent l 1 i_1 e (x / 16) * rest l f i_1 (x % 16)))) / scale = 0
  refine Eq.trans (sum_congr rfl fun j _ => ?_) this
  --> j : ℕ;  x✝ : j ∈ range (16 * dim (1 - l))
  --> ⊢ bareValue (1 - l) i j • app (64 * dim l) (pad 16 (krausEntry l e)) (ferro l f) j = ∑ i_1 ∈ range family, (bareValue (1 - l) i j * (sent l 0 i_1 e (j / 16) * rest l f i_1 (j % 16)) + root * (bareValue (1 - l) i j * (sent l 1 i_1 e (j / 16) * rest l f i_1 (j % 16)))) / scale
  simp only [kraus_ferro F hl, kraus_head F hl, smul_eq_mul, mul_sum]
  --> ⊢ ∑ i_1 ∈ range family, bareValue (1 - l) i j * ((sent l 0 i_1 e (j / 16) + root * sent l 1 i_1 e (j / 16)) / scale * rest l f i_1 (j % 16)) = …
  exact sum_congr rfl fun g _ => by ring

omit F hl in
lemma pad_full (l) : pad 4 (fullValue l) = pad 4 (bareValue l) - diag fun i => tilt l (i / 64) := by
  ext i j
  --> i j : ℕ  ⊢ pad 4 (fullValue l) i j = (pad 4 (bareValue l) - diag fun i => tilt l (i / 64)) i j
  simp only [fullValue_eq, pad, diag, Pi.sub_apply, Nat.div_div_eq_div_mul]
  --> ⊢ (if i % 4 = j % 4 then bareValue l (i / 4) (j / 4) - if i / 4 = j / 4 then tilt l (i / (4 * 16)) else 0 else 0) = (if i % 4 = j % 4 then bareValue l (i / 4) (j / 4) else 0) - if i = j then tilt l (i / 64) else 0
  split_ifs <;> first | omega | simp

lemma slack_kills {f} (hf : f < family) : Kills (64 * dim l) (slackMat l) (ferro l f) := fun i hi => by
  --> ⊢ app (64 * dim l) (slackMat l) (ferro l f) i = 0
  have m : i % 16 < 16 := by omega
  have m' : i % 64 < 64 := by omega
  have a : ∑ T ∈ range 64, window l (i % 64) T * ferro l f (64 * (i / 64) + T) =
      -(mu * (filling (i / 16 % 4) - share l)) * ferro l f i := by
    rw [sum_congr rfl fun T hT => by rw [window, energy, (F.2.1 l hl 0 (by omega) _ m' T (mem_range.1 hT)).2.1]]
    --> ⊢ ∑ T ∈ range 64, ((if l = 0 then 1 else -width) / bottom ^ 2 * term l 0 (i % 64) T + 1 / lower / 2 * term l 1 (i % 64) T - mu * (↑(filling (i % 64 / 16)) * same (i % 64) T - share l * same (i % 64) T)) * ferro l f (64 * (i / 64) + T) = …
    simp only [add_mul, sub_mul, mul_assoc, sum_add_distrib, sum_sub_distrib, ← mul_sum]
    --> ⊢ … * ∑ i_1 ∈ range 64, term l 0 (i % 64) i_1 * ferro l f (64 * (i / 64) + i_1) + 1 / lower / 2 * ∑ i_1 ∈ range 64, term l 1 (i % 64) i_1 * ferro l f (64 * (i / 64) + i_1) - mu * (↑(filling (i % 64 / 16)) * ∑ i_1 ∈ range 64, same (i % 64) i_1 * ferro l f (64 * (i / 64) + i_1) - share l * ∑ i_1 ∈ range 64, same (i % 64) i_1 * ferro l f (64 * (i / 64) + i_1)) = …
    simp [term_ferro F hl hf _ m', same, m', Nat.div_add_mod, show i % 64 / 16 = i / 16 % 4 by omega]
    --> ⊢ mu * (↑(filling (i / 16 % 4)) * ferro l f i - share l * ferro l f i) = mu * (↑(filling (i / 16 % 4)) - share l) * ferro l f i
    ring
  have b : ∑ e ∈ range (emissions l), app (64 * dim l) (conj (16 * dim (1 - l)) (pad 16 (krausEntry l e))
      (fullValue (1 - l))) (ferro l f) i = ∑ e ∈ range (emissions l), ∑ a ∈ range (dim (1 - l)), ∑ g ∈ range family,
      -(krausEntry l e a (i / 16) * tilt (1 - l) a * app (4 * dim l) (krausEntry l e) (head l g) a * rest l f g (i % 16)) := by
    refine sum_congr rfl fun e he => ?_
    --> e : ℕ;  he : e ∈ range (emissions l)
    --> ⊢ app (64 * dim l) (conj (16 * dim (1 - l)) (pad 16 (krausEntry l e)) (fullValue (1 - l))) (ferro l f) i = ∑ a ∈ range (dim (1 - l)), ∑ g ∈ range family, -(krausEntry l e a (i / 16) * tilt (1 - l) a * app (4 * dim l) (krausEntry l e) (head l g) a * rest l f g (i % 16))
    rw [app_conj, sum_pad (by omega)]
    --> ⊢ ∑ a ∈ range (dim (1 - l)), krausEntry l e a (i / 16) * app (16 * dim (1 - l)) (fullValue (1 - l)) (app (64 * dim l) (pad 16 (krausEntry l e)) (ferro l f)) (16 * a + i % 16) = …
    refine sum_congr rfl fun a ha => ?_
    --> a : ℕ;  ha : a ∈ range (dim (1 - l))
    --> ⊢ krausEntry l e a (i / 16) * app (16 * dim (1 - l)) (fullValue (1 - l)) (app (64 * dim l) (pad 16 (krausEntry l e)) (ferro l f)) (16 * a + i % 16) = ∑ g ∈ range family, -(krausEntry l e a (i / 16) * tilt (1 - l) a * app (4 * dim l) (krausEntry l e) (head l g) a * rest l f g (i % 16))
    rw [mem_range] at he ha
    --> he : e < emissions l;  ha : a < dim (1 - l)
    rw [fullValue_eq, app_sub, bare_onward F hl hf he (by omega), app_diag (by omega), kraus_ferro F hl, divk _ m, modk _ m,
      zero_sub, ← neg_mul, mul_sum, mul_sum]
    --> ⊢ ∑ i_1 ∈ range family, krausEntry l e a (i / 16) * (-tilt (1 - l) a * (app (4 * dim l) (krausEntry l e) (head l i_1) a * rest l f i_1 (i % 16))) = …
    exact sum_congr rfl fun g _ => by ring
  rw [slackMat, app_sub, app_add, app_sum, app_onSites hi, a, b, pad_full, app_sub, bare_kills F hl hf i hi, app_diag hi,
    sum_comm_cycle, sub_eq_zero, ferro, zero_sub, ← neg_mul (tilt _ _)]
  --> ⊢ metric l (i / 64) * (-(mu * (↑(filling (i / 16 % 4)) - share l)) * ∑ g ∈ range family, head l g (i / 16) * rest l f g (i % 16)) + -tilt l (i / 64) * ∑ g ∈ range family, head l g (i / 16) * rest l f g (i % 16) = ∑ z ∈ range family, ∑ x ∈ range (emissions l), ∑ y ∈ range (dim (1 - l)), -(krausEntry l x y (i / 16) * tilt (1 - l) y * app (4 * dim l) (krausEntry l x) (head l z) y * rest l f z (i % 16))
  simp only [mul_sum, ← sum_add_distrib]
  --> ⊢ ∑ x ∈ range family, (metric l (i / 64) * (… * (head l x (i / 16) * rest l f x (i % 16))) + -tilt l (i / 64) * (head l x (i / 16) * rest l f x (i % 16))) = …
  refine sum_congr rfl fun g hg => ?_
  --> g : ℕ;  hg : g ∈ range family
  --> ⊢ metric l (i / 64) * (… * (head l g (i / 16) * rest l f g (i % 16))) + -tilt l (i / 64) * (head l g (i / 16) * rest l f g (i % 16)) = ∑ x ∈ range (emissions l), ∑ y ∈ range (dim (1 - l)), -(… * app (4 * dim l) (krausEntry l x) (head l g) y * rest l f g (i % 16))
  have c n hn := conserved F hl (n := n) (i := i / 16) (mem_range.1 hg) hn (by omega)
  --> c : ∀ n < 2, ∑ e ∈ range (emissions l), ∑ a ∈ range (dim (1 - l)), krausEntry l e a (i / 16) * (metric (1 - l) a * memoryCharge (1 - l) a ^ n * app (4 * dim l) (krausEntry l e) (head l g) a) = metric l (i / 16 / 4) * (memoryCharge l (i / 16 / 4) + ↑(filling (i / 16 % 4)) - share l) ^ n * head l g (i / 16)
  have := congrArg₂ (fun a b => -rest l f g (i % 16) * (offset * a + mu * b)) (c 0 (by omega)) (c 1 (by omega))
  simp only [mul_sum, ← sum_add_distrib, Nat.div_div_eq_div_mul, Nat.reduceMul] at this
  refine Eq.trans (by rw [tilt]; ring) (this.symm.trans ?_)
  --> ⊢ ∑ x ∈ range (emissions l), ∑ i_1 ∈ range (dim (1 - l)), -rest l f g (i % 16) * (offset * (krausEntry l x i_1 (i / 16) * (metric (1 - l) i_1 * memoryCharge (1 - l) i_1 ^ 0 * app (4 * dim l) (krausEntry l x) (head l g) i_1)) + mu * (krausEntry l x i_1 (i / 16) * (metric (1 - l) i_1 * memoryCharge (1 - l) i_1 ^ 1 * app (4 * dim l) (krausEntry l x) (head l g) i_1))) = …
  exact sum_congr rfl fun e _ => sum_congr rfl fun a _ => by rw [tilt]; /-> e : ℕ;  x✝¹ : e ∈ range (emissions l);  a : ℕ;  x✝ : a ∈ range (dim (1 - l))  ⊢ (long) -/ ring

lemma loss_psd : Psd (4 * dim l) (lossMat l) := by
  have B := labelled F
  --> B : Labelled
  have s : Symm (4 * dim l) (lossMat l) := (Symm.diag _).sub (.sum fun _ => (Symm.diag _).conj)
  have d e i j : conj (dim (1 - l)) (krausEntry l e) (diag (metric (1 - l))) i j =
      ∑ a ∈ range (dim (1 - l)), krausEntry l e a i * (krausEntry l e a j * metric (1 - l) a) :=
    sum_congr rfl fun a ha => by simp [diag, mem_range.1 ha]
  refine (strict (F := head l) (γ := 0.000000000000000001) (by norm_num) (F.2.2.2.2.2.2.2.1 l hl 1 (by omega)) s
    (fun g hg i hi => ?_) ((B.b1 l).psd ?_ fun b => ?_)).1
  --> g : ℕ;  hg : g < family;  i : ℕ;  hi : i < 4 ^ 1 * dim l
  --> ⊢ app (4 ^ 1 * dim l) (lossMat l) (head l g) i = 0
  · have := conserved F hl hg two_pos hi
    --> this : ∑ e ∈ range (emissions l), ∑ a ∈ range (dim (1 - l)), krausEntry l e a i * (metric (1 - l) a * memoryCharge (1 - l) a ^ 0 * app (4 * dim l) (krausEntry l e) (head l g) a) = metric l (i / 4) * (memoryCharge l (i / 4) + ↑(filling (i % 4)) - share l) ^ 0 * head l g i
    simp only [pow_zero, mul_one] at this
    --> this : ∑ x ∈ range (emissions l), ∑ x_1 ∈ range (dim (1 - l)), krausEntry l x x_1 i * (metric (1 - l) x_1 * app (4 * dim l) (krausEntry l x) (head l g) x_1) = metric l (i / 4) * head l g i
    rw [lossMat, app_sub, app_diag hi, app_sum, ← this, sub_eq_zero]
    --> ⊢ ∑ x ∈ range (emissions l), ∑ x_1 ∈ range (dim (1 - l)), krausEntry l x x_1 i * (metric (1 - l) x_1 * app (4 * dim l) (krausEntry l x) (head l g) x_1) = ∑ e ∈ range (emissions l), app (4 ^ 1 * dim l) (conj (dim (1 - l)) (krausEntry l e) (diag (metric (1 - l)))) (head l g) i
    refine sum_congr rfl fun e _ => ?_
    --> e : ℕ;  x✝ : e ∈ range (emissions l)
    --> ⊢ ∑ x ∈ range (dim (1 - l)), krausEntry l e x i * (metric (1 - l) x * app (4 * dim l) (krausEntry l e) (head l g) x) = …
    rw [app_conj]
    --> ⊢ … = ∑ a ∈ range (dim (1 - l)), krausEntry l e a i * app (dim (1 - l)) (diag (metric (1 - l))) (app (4 ^ 1 * dim l) (krausEntry l e) (head l g)) a
    exact sum_congr rfl fun a ha => by rw [app_diag (mem_range.1 ha)]; /-> a : ℕ;  ha : a ∈ range (dim (1 - l))  ⊢ krausEntry l e a i * (metric (1 - l) a * app (4 * dim l) (krausEntry l e) (head l g) a) = krausEntry l e a i * (metric (1 - l) a * app (4 ^ 1 * dim l) (krausEntry l e) (head l g) a) -/ rfl
  --> ⊢ Graded (4 * dim l) (4 * dim l) (label l 1) (label l 1) 0 (lossMat l + diag fun i => if pivot l 1 i = 0 then -1e-18 else 1)
  · refine ((Graded.diag _).sub (.sum fun e i _ j _ ne => (d e i j).trans (sum_eq_zero fun a ha => ?_))).add (.diag _)
    --> e i : ℕ;  x✝¹ : i < 4 * dim l;  j : ℕ;  x✝ : j < 4 * dim l;  ne : label l 1 i ≠ label l 1 j + 0
    --> a : ℕ;  ha : a ∈ range (dim (1 - l))
    --> ⊢ krausEntry l e a i * (krausEntry l e a j * metric (1 - l) a) = 0
    have := B.pos (1 - l) (by omega) a (mem_range.1 ha)
    --> this : 0 < label (1 - l) 0 a
    unfold krausEntry target; /-> ⊢ (if label (1 - l) 0 a = label l 1 i + emitted l e - labels then kraus l e i (place (1 - l) 0 a) else 0) * ((if label (1 - l) 0 a = label l 1 j + emitted l e - labels then kraus l e j (place (1 - l) 0 a) else 0) * metric (1 - l) a) = 0 -/ split_ifs <;> first | omega | simp
  --> b : ℕ
  --> ⊢ Psd (members l 1 b) fun p q => (lossMat l + diag fun i => if pivot l 1 i = 0 then -1e-18 else 1) (member l 1 b p) (member l 1 b q)
  · refine psd_of_triangle (Z := fun p q => loss l (member l 1 b p) (member l 1 b q))
      (fun p hp q hq => s.add (.diag _) _ ((B.b1 l).2 b p hp).1 _ ((B.b1 l).2 b q hq).1) (fun p _ q _ => ?_)
      (every_label (F.2.2.2.2.2.2.2.2.1 l hl) b)
    --> p : ℕ;  x✝¹ : p < members l 1 b;  q : ℕ;  x✝ : q < members l 1 b
    --> ⊢ loss l (member l 1 b p) (member l 1 b q) = …
    simp only [lossMat, Pi.add_apply, Pi.sub_apply, Finset.sum_apply, d, kraus_sum F hl]
    --> ⊢ … = diag (fun i => metric l (i / 4)) (member l 1 b p) (member l 1 b q) - ∑ x ∈ range (emissions l), ∑ k ∈ range (members (1 - l) 0 (target l x 1 (member l 1 b p))), kraus l x (member l 1 b p) k * (krausEntry l x (member (1 - l) 0 (target l x 1 (member l 1 b p)) k) (member l 1 b q) * metric (1 - l) (member (1 - l) 0 (target l x 1 (member l 1 b p)) k)) + diag (fun i => …) (member l 1 b p) (member l 1 b q)
    rfl

lemma corner_eq {b k} (hk : k ∈ range (members l 0 b)) (i) : place l 2 (16 * member l 0 b k + i % 16) =
    corner l b (i % 16) + k ∧ corner l b (i % 16) + k < widest 3 :=
  (F.2.2.2.2.2.2.2.2.2.2.1 l hl).2.2 b (by by_contra h; simp [members, h] at hk) k (mem_range.1 hk) _ (by omega)

lemma decoded_eq {e j p} (he : e < emissions l) (hm : e < most) (hj : j < 64 * dim l)
    (h : p / 8 < chunks (columns + (2 * (most * j + e) + l))) :
    decoded (8 * Numerics.first (columns + (2 * (most * j + e) + l)) + p) = column (2 * (most * j + e) + l) p := by
  have o := F.2.2.2.2.2.2.2.2.2.1 _ (chunks_lt h) _ h
  --> o : owner (first (columns + (2 * (most * j + e) + l)) + p / 8) = columns + (2 * (most * j + e) + l)
  have z := (F.2.2.2.2.2.2.2.2.2.2.2.1 _ (chunks_lt h) _ h (p % 8) (by omega)).resolve_left (by omega)
  --> z : 0 < leading (8 * (first (columns + (2 * (most * j + e) + l)) + p / 8) + p % 8)
  rw [mul_add 8, add_assoc (8 * _), Nat.div_add_mod] at z
  --> z : 0 < leading (8 * first (columns + (2 * (most * j + e) + l)) + p)
  have ⟨g, pl⟩ : 0 < grid ∧ 0 < isPlain (2 * (most * j + e) + l) := by
    rw [chunks, if_neg (by omega), Nat.add_sub_cancel_left] at h
    --> h : p / 8 < if columns + (2 * (most * j + e) + l) < 2 * columns ∧ 0 < grid ∧ 0 < isPlain (2 * (most * j + e) + l) then needed (2 * (most * j + e) + l) else 0
    split_ifs at h <;> omega
  rw [decoded_sum z]
  --> ⊢ ∑ k ∈ range (part 0 …), (↑(wholeKraus (part 1 (8 * first (columns + (2 * (most * j + e) + l)) + p) + k)) / 34359738368 - 1) * (↑(wholeValue (part 2 (8 * first (columns + (2 * (most * j + e) + l)) + p) + k)) / 2147483648 - 64) = column (2 * (most * j + e) + l) p
  simp only [part, Nat.mul_add_div (show 0 < 8 by omega), o, Nat.add_sub_cancel_left, operand, column, isPlain, divk _ hl,
    modk _ hl, divk _ hm, modk _ hm, if_true, Nat.reduceEqDiff, if_false, Numerics.product] at pl ⊢
  --> pl : 0 < plain l (j / 16)  ⊢ (long)
  split_ifs with c
  swap
  --> c : ¬p < members (1 - l) 2 (target l e 3 j)
  --> ⊢ ∑ x ∈ range 0, (↑(wholeKraus (krausAt l e (j / 16) + x)) / 34359738368 - 1) * (↑(wholeValue (valueAt (1 - l) (member (1 - l) 2 (target l e 3 j) p) + corner (1 - l) (target l e 1 (j / 16)) (j % 16) + x)) / 2147483648 - 64) = 0
  · rfl
  --> c : p < members (1 - l) 2 (target l e 3 j)  ⊢ (long)
  refine sum_congr rfl fun k hk => ?_
  --> k : ℕ;  hk : k ∈ range (members (1 - l) 0 (target l e 1 (j / 16)))
  --> ⊢ (↑(wholeKraus (krausAt l e (j / 16) + k)) / 34359738368 - 1) * (↑(wholeValue (valueAt (1 - l) (member (1 - l) 2 (target l e 3 j) p) + corner (1 - l) (target l e 1 (j / 16)) (j % 16) + k)) / 2147483648 - 64) = kraus l e (j / 16) k * valueTable (1 - l) (member (1 - l) 2 (target l e 3 j) p) (place (1 - l) 2 (16 * member (1 - l) 0 (target l e 1 (j / 16)) k + j % 16))
  obtain ⟨c1, c2⟩ := corner_eq F (by omega) hk j
  --> c1 : place (1 - l) 2 (16 * member (1 - l) 0 (target l e 1 (j / 16)) k + j % 16) = corner (1 - l) (target l e 1 (j / 16)) (j % 16) + k
  --> c2 : corner (1 - l) (target l e 1 (j / 16)) (j % 16) + k < widest 3
  rw [((F.2.2.2.2.2.2.2.2.2.2.1 l hl).1 (j / 16) (by omega)).resolve_left (by omega) e he k (mem_range.1 hk), c1,
    (F.2.2.2.2.2.2.2.2.2.2.1 (1 - l) (by omega)).2.1.resolve_left (by omega) _ (((labelled F).b2 (1 - l)).2 _ p c).1 _ c2,
    add_assoc]

lemma leftOut_eq (e i j) : conj (16 * dim (1 - l)) (pad 16 (krausEntry l e)) (fullValue (1 - l)) i j =
    conj (16 * dim (1 - l)) (pad 16 (krausEntry l e)) (mainValue (1 - l)) i j - leftOut l e i j := by
  have x a b : fullValue (1 - l) (16 * a + i % 16) (16 * b + j % 16) = mainValue (1 - l) (16 * a + i % 16) (16 * b + j % 16) -
      if a = b then if i % 16 = j % 16 then if a < few then tilt (1 - l) a else 0 else 0 else 0 := by
    rw [fullValue, mainValue, divk a (by omega)]
    --> ⊢ (bareValue (1 - l) (16 * a + i % 16) (16 * b + j % 16) - if 16 * a + i % 16 = 16 * b + j % 16 then tilt (1 - l) a else 0) = (bareValue (1 - l) (16 * a + i % 16) (16 * b + j % 16) - if 16 * a + i % 16 = 16 * b + j % 16 then if a < few then 0 else tilt (1 - l) a else 0) - …
    split_ifs <;> first | omega | simp
  simp only [conj_pad, x, mul_sub, sum_sub_distrib, sub_right_inj, leftOut]
  --> ⊢ (∑ x ∈ range (dim (1 - l)), krausEntry l e x (i / 16) * ∑ x_1 ∈ range (dim (1 - l)), krausEntry l e x_1 (j / 16) * if x = x_1 then if i % 16 = j % 16 then if x < few then tilt (1 - l) x else 0 else 0 else 0) = if i % 16 = j % 16 then ∑ a ∈ range few, if label (1 - l) 0 a = target l e 1 (i / 16) then krausEntry l e a (i / 16) * (krausEntry l e a (j / 16) * tilt (1 - l) a) else 0 else 0
  by_cases h : i % 16 = j % 16
  swap
  --> h : ¬i % 16 = j % 16
  · simp [h]
  --> h : i % 16 = j % 16
  have le := (basics F (l := 1 - l) (by omega)).2.1
  --> le : few ≤ dim (1 - l)
  rw [if_pos h, sum_few le fun a k _ => by simp [k.not_gt]]
  --> ⊢ (∑ i_1 ∈ range few, krausEntry l e i_1 (i / 16) * ∑ x ∈ range (dim (1 - l)), krausEntry l e x (j / 16) * if i_1 = x then if i % 16 = j % 16 then if i_1 < few then tilt (1 - l) i_1 else 0 else 0 else 0) = …
  refine sum_congr rfl fun a ha => ?_
  --> a : ℕ;  ha : a ∈ range few
  --> ⊢ (krausEntry l e a (i / 16) * ∑ x ∈ range (dim (1 - l)), krausEntry l e x (j / 16) * if a = x then if i % 16 = j % 16 then if a < few then tilt (1 - l) a else 0 else 0 else 0) = …
  rw [mem_range] at ha
  --> ha : a < few
  simp only [h, ha, if_true, mul_ite, mul_zero, sum_ite_eq, mem_range, ha.trans_le le]
  --> ⊢ … = if label (1 - l) 0 a = target l e 1 (i / 16) then krausEntry l e a (i / 16) * (krausEntry l e a (j / 16) * tilt (1 - l) a) else 0
  split_ifs with c
  --> c : label (1 - l) 0 a = target l e 1 (i / 16)
  --> ⊢ krausEntry l e a (i / 16) * (krausEntry l e a (j / 16) * tilt (1 - l) a) = krausEntry l e a (i / 16) * (krausEntry l e a (j / 16) * tilt (1 - l) a)
  exacts [rfl, mul_eq_zero_of_left (if_neg c) _]

lemma pulled_eq {e i j} (he : e < emissions l) (hi : i < 64 * dim l) (hj : j < 64 * dim l) (h : label l 3 i = label l 3 j) :
    pulled l e i j = conj (16 * dim (1 - l)) (pad 16 (krausEntry l e)) (mainValue (1 - l)) i j := by
  have B := labelled F
  --> B : Labelled
  have hm : e < most := by unfold most; /-> ⊢ e < max (emissions 0) (emissions 1) -/ interval_cases l <;> omega
  have loc i (hi : i < 64 * dim l) k (hk : k ∈ range (members (1 - l) 0 (target l e 1 (i / 16)))) :
      16 * member (1 - l) 0 (target l e 1 (i / 16)) k + i % 16 < 16 * dim (1 - l) ∧
      label (1 - l) 2 (16 * member (1 - l) 0 (target l e 1 (i / 16)) k + i % 16) = target l e 3 i := by
    obtain ⟨a, b, -⟩ := (B.b0 (1 - l)).2 _ k (mem_range.1 hk)
    --> a : member (1 - l) 0 (target l e 1 (i / 16)) k < dim (1 - l)
    --> b : label (1 - l) 0 (member (1 - l) 0 (target l e 1 (i / 16)) k) = target l e 1 (i / 16)
    generalize member _ 0 _ k = m at a b ⊢
    --> m : ℕ;  a : m < dim (1 - l);  b : label (1 - l) 0 m = target l e 1 (i / 16)
    --> ⊢ 16 * m + i % 16 < 16 * dim (1 - l) ∧ label (1 - l) 2 (16 * m + i % 16) = target l e 3 i
    have := B.pos (1 - l) (by omega) m a
    --> this : 0 < label (1 - l) 0 m
    rw [B.l20 (1 - l) m i, target, B.l31 l i]
    --> ⊢ 16 * m + i % 16 < 16 * dim (1 - l) ∧ label (1 - l) 0 m + (siteLabel (i / 4 % 4) + siteLabel (i % 4)) = label l 1 (i / 16) + (siteLabel (i / 4 % 4) + siteLabel (i % 4)) + emitted l e - labels
    unfold target at b; /-> b : label (1 - l) 0 m = label l 1 (i / 16) + emitted l e - labels -/ omega
  have cache c p : (if p / 8 < chunks c then kept (Numerics.first c + p / 8) (p % 8) else column c p) = column c p :=
    ite_eq_right_iff.2 fun k => by
      --> c p : ℕ;  k : p / 8 < chunks c  ⊢ kept (first c + p / 8) (p % 8) = column c p
      rw [kept, F.2.2.2.2.2.2.2.2.2.1 c (chunks_lt k) _ k, Nat.add_sub_cancel_left, Nat.div_add_mod]
  have : pulled l e i j = ∑ k ∈ range (members (1 - l) 0 (target l e 1 (i / 16))), kraus l e (i / 16) k *
      column (2 * (most * j + e) + l) (place (1 - l) 2 (16 * member (1 - l) 0 (target l e 1 (i / 16)) k + i % 16)) := by
    simp only [pulled, cache]
    split_ifs with c
    --> c : 0 < plain l (i / 16) ∧ corner (1 - l) (target l e 1 (i / 16)) (i % 16) + members (1 - l) 0 (target l e 1 (i / 16)) ≤ 8 * chunks (columns + (2 * (most * j + e) + l))
    --> ⊢ wholeDot (krausAt l e (i / 16)) (8 * first (columns + (2 * (most * j + e) + l)) + corner (1 - l) (target l e 1 (i / 16)) (i % 16)) … = ∑ k ∈ range (members (1 - l) 0 (target l e 1 (i / 16))), …
    · rw [wholeDot_eq]
      --> ⊢ ∑ k ∈ …, (↑(wholeKraus (krausAt l e (i / 16) + k)) / 34359738368 - 1) * decoded (8 * first (columns + (2 * (most * j + e) + l)) + corner (1 - l) (target l e 1 (i / 16)) (i % 16) + k) = ∑ k ∈ range (members (1 - l) 0 (target l e 1 (i / 16))), …
      refine sum_congr rfl fun k hk => ?_
      --> k : ℕ;  hk : k ∈ range (members (1 - l) 0 (target l e 1 (i / 16)))
      --> ⊢ (↑(wholeKraus (krausAt l e (i / 16) + k)) / 34359738368 - 1) * decoded (8 * first (columns + (2 * (most * j + e) + l)) + corner (1 - l) (target l e 1 (i / 16)) (i % 16) + k) = kraus l e (i / 16) k * column (2 * (most * j + e) + l) (place (1 - l) 2 (16 * member (1 - l) 0 (target l e 1 (i / 16)) k + i % 16))
      rw [((F.2.2.2.2.2.2.2.2.2.2.1 l hl).1 (i / 16) (by omega)).resolve_left (by omega) e he k (mem_range.1 hk),
        (corner_eq F (by omega) hk i).1, add_assoc (8 * _), decoded_eq F hl he hm hj (by rw [mem_range] at hk; /-> hk : k < members (1 - l) 0 (target l e 1 (i / 16))  ⊢ (corner (1 - l) (target l e 1 (i / 16)) (i % 16) + k) / 8 < chunks (columns + (2 * (most * j + e) + l)) -/ omega)]
    --> c : ¬(0 < plain l (i / 16) ∧ corner (1 - l) (target l e 1 (i / 16)) (i % 16) + members (1 - l) 0 (target l e 1 (i / 16)) ≤ 8 * chunks (columns + (2 * (most * j + e) + l)))
    --> ⊢ (long)
    · exact sum_congr rfl fun k _ => congrArg _ (ite_eq_right_iff.2 (decoded_eq F hl he hm hj))
  simp only [this, conj_pad, kraus_sum F hl]
  refine sum_congr rfl fun k hk => congrArg _ ?_
  --> k : ℕ;  hk : k ∈ range (members (1 - l) 0 (target l e 1 (i / 16)))
  --> ⊢ column (2 * (most * j + e) + l) (place (1 - l) 2 (16 * member (1 - l) 0 (target l e 1 (i / 16)) k + i % 16)) = ∑ k_1 ∈ range (members (1 - l) 0 (target l e 1 (j / 16))), kraus l e (j / 16) k_1 * mainValue (1 - l) (16 * member (1 - l) 0 (target l e 1 (i / 16)) k + i % 16) (16 * member (1 - l) 0 (target l e 1 (j / 16)) k_1 + j % 16)
  obtain ⟨a1, a2⟩ := loc i hi k hk
  --> a1 : 16 * member (1 - l) 0 (target l e 1 (i / 16)) k + i % 16 < 16 * dim (1 - l)
  --> a2 : label (1 - l) 2 (16 * member (1 - l) 0 (target l e 1 (i / 16)) k + i % 16) = target l e 3 i
  generalize 16 * member _ 0 _ k + i % 16 = a at a1 a2 ⊢
  --> a : ℕ;  a1 : a < 16 * dim (1 - l);  a2 : label (1 - l) 2 a = target l e 3 i
  --> ⊢ column (2 * (most * j + e) + l) (place (1 - l) 2 a) = ∑ k ∈ …, kraus l e (j / 16) k * mainValue (1 - l) a (16 * member (1 - l) 0 (target l e 1 (j / 16)) k + j % 16)
  rw [target, h, ← target] at a2
  --> a2 : label (1 - l) 2 a = target l e 3 j
  have pa := (B.b2 (1 - l)).1 a a1
  --> pa : place (1 - l) 2 a < members (1 - l) 2 (label (1 - l) 2 a) ∧ member (1 - l) 2 (label (1 - l) 2 a) (place (1 - l) 2 a) = a
  simp only [column, divk _ hl, modk _ hl, divk _ hm, modk _ hm, ← a2, pa, if_true, Numerics.product]
  --> ⊢ ∑ x ∈ …, kraus l e (j / 16) x * valueTable (1 - l) a (place (1 - l) 2 (16 * member (1 - l) 0 (target l e 1 (j / 16)) x + j % 16)) = ∑ k ∈ range (members (1 - l) 0 (target l e 1 (j / 16))), …
  refine sum_congr rfl fun k hk => congrArg _ ?_
  --> hk✝ : k✝ ∈ range (members (1 - l) 0 (target l e 1 (i / 16)))
  --> hk : k ∈ range (members (1 - l) 0 (target l e 1 (j / 16)))
  --> ⊢ valueTable (1 - l) a (place (1 - l) 2 …) = mainValue (1 - l) a (16 * member (1 - l) 0 (target l e 1 (j / 16)) k + j % 16)
  obtain ⟨b1, b2⟩ := loc j hj k hk
  --> b1 : 16 * member (1 - l) 0 (target l e 1 (j / 16)) k + j % 16 < 16 * dim (1 - l)
  --> b2 : label (1 - l) 2 (16 * member (1 - l) 0 (target l e 1 (j / 16)) k + j % 16) = target l e 3 j
  rw [valueTable, a2, ← b2]
  --> ⊢ (if place (1 - l) 2 … < members (1 - l) 2 (label (1 - l) 2 …) then mainValue (1 - l) a (member (1 - l) 2 (label (1 - l) 2 (16 * member (1 - l) 0 (target l e 1 (j / 16)) k + j % 16)) (place (1 - l) 2 (16 * member (1 - l) 0 (target l e 1 (j / 16)) k + j % 16))) else 0) = mainValue (1 - l) a (16 * member (1 - l) 0 (target l e 1 (j / 16)) k + j % 16)
  simp only [(B.b2 (1 - l)).1 _ b1, if_true]

lemma term_symm {k} (hk : k < 3) : Symm 64 (term l k) := fun S hS T hT => (F.2.1 l hl k hk S hS T hT).1

omit F hl in
lemma sum_flip {n} {f : ℕ → ℕ} (h : ∀ i < n, f i < n ∧ f (f i) = i) (g : ℕ → ℝ) : ∑ i ∈ range n, g i = ∑ i ∈ range n, g (f i) :=
  have a i (k : i ∈ range n) := mem_range.2 (h i (mem_range.1 k)).1
  have b i (k : i ∈ range n) := (h i (mem_range.1 k)).2
  (sum_nbij' f f a a b b fun _ _ => rfl).symm

lemma full_flip {i j} (hi : i < 16 * dim l) (hj : j < 16 * dim l) :
    fullValue l (flipTwo l i) (flipTwo l j) = signTwo l i * signTwo l j * fullValue l i j := by
  obtain ⟨M, -, X, -⟩ := F.2.2.2.2.2.2.2.2.2.2.2.2.1 l hl
  --> M : ∀ m < dim l, flipped l m < dim l ∧ flipped l (flipped l m) = m ∧ flipSign l m ^ 2 = 1 ∧ metricPart l 0 (flipped l m) = metricPart l 0 m ∧ metricPart l 1 (flipped l m) = metricPart l 1 m ∧ memoryCharge l (flipped l m) = memoryCharge l m ∧ min (few - flipped l m) 1 = min (few - m) 1
  --> X : ∀ i < 16 * dim l, (∀ j < 16 * dim l, label l 2 i ≠ label l 2 j ∧ label l 2 (flipTwo l i) ≠ label l 2 (flipTwo l j) ∨ label l 2 i = label l 2 j ∧ label l 2 (flipTwo l i) = label l 2 (flipTwo l j) ∧ valueTable l (flipTwo l i) (place l 2 (flipTwo l j)) = signTwo l i * signTwo l j * valueTable l i (place l 2 j)) ∧ flipTwo l i < 16 * dim l ∧ flipTwo l (flipTwo l i) = i ∧ flipTwo l i / 16 = flipped l (i / 16)
  obtain ⟨x, -, i2, i3⟩ := X i hi
  --> x : ∀ j < 16 * dim l, label l 2 i ≠ label l 2 j ∧ label l 2 (flipTwo l i) ≠ label l 2 (flipTwo l j) ∨ label l 2 i = label l 2 j ∧ label l 2 (flipTwo l i) = label l 2 (flipTwo l j) ∧ valueTable l (flipTwo l i) (place l 2 (flipTwo l j)) = signTwo l i * signTwo l j * valueTable l i (place l 2 j)
  --> i2 : flipTwo l (flipTwo l i) = i;  i3 : flipTwo l i / 16 = flipped l (i / 16)
  obtain ⟨-, j1, j2, -⟩ := X j hj
  --> j1 : flipTwo l j < 16 * dim l;  j2 : flipTwo l (flipTwo l j) = j
  rcases x j hj with ⟨a, b⟩ | ⟨a, b, c⟩
  --> a : label l 2 i ≠ label l 2 j;  b : label l 2 (flipTwo l i) ≠ label l 2 (flipTwo l j)
  · rw [full_graded l _ i hi j hj a, full_graded l _ _ (X i hi).2.1 _ j1 b, mul_zero]
  --> a : label l 2 i = label l 2 j;  b : label l 2 (flipTwo l i) = label l 2 (flipTwo l j)
  --> c : valueTable l (flipTwo l i) (place l 2 (flipTwo l j)) = signTwo l i * signTwo l j * valueTable l i (place l 2 j)
  have B := (labelled F).b2 l
  --> B : Blocks (16 * dim l) (label l 2) (place l 2) (members l 2) (member l 2)
  simp only [valueTable, a, b, B.1 _ j1, B.1 j hj, if_true, mainValue] at c
  --> c : (bareValue l (flipTwo l i) (flipTwo l j) - if flipTwo l i = flipTwo l j then if flipTwo l i / 16 < few then 0 else tilt l (flipTwo l i / 16) else 0) = signTwo l i * signTwo l j * (bareValue l i j - if i = j then if i / 16 < few then 0 else tilt l (i / 16) else 0)
  rw [fullValue, fullValue]
  --> ⊢ (bareValue l (flipTwo l i) (flipTwo l j) - if flipTwo l i = flipTwo l j then tilt l (flipTwo l i / 16) else 0) = signTwo l i * signTwo l j * (bareValue l i j - if i = j then tilt l (i / 16) else 0)
  by_cases e : i = j
  --> e : i = j
  · subst e
    --> hj : i < 16 * dim l;  j1 : flipTwo l i < 16 * dim l;  j2 : flipTwo l (flipTwo l i) = i
    --> a : label l 2 i = label l 2 i;  b : label l 2 (flipTwo l i) = label l 2 (flipTwo l i)
    --> c : (bareValue l (flipTwo l i) (flipTwo l i) - if flipTwo l i = flipTwo l i then … else 0) = signTwo l i * signTwo l i * (bareValue l i i - if i = i then … else 0)
    --> ⊢ (bareValue l (flipTwo l i) (flipTwo l i) - if flipTwo l i = flipTwo l i then tilt l (flipTwo l i / 16) else 0) = signTwo l i * signTwo l i * (bareValue l i i - if i = i then tilt l (i / 16) else 0)
    obtain ⟨-, -, s, m0, m1, q⟩ := M (i / 16) (by omega)
    --> s : flipSign l (i / 16) ^ 2 = 1;  m0 : metricPart l 0 (flipped l (i / 16)) = metricPart l 0 (i / 16)
    --> m1 : metricPart l 1 (flipped l (i / 16)) = metricPart l 1 (i / 16)
    --> q : memoryCharge l (flipped l (i / 16)) = memoryCharge l (i / 16) ∧ min (few - flipped l (i / 16)) 1 = min (few - i / 16) 1
    have s2 : signTwo l i * signTwo l i = 1 := by
      simp only [signTwo, signOne, signSite, Nat.div_div_eq_div_mul, Nat.reduceMul]
      --> ⊢ ((flipSign l (i / 16) * if i / 4 % 4 = 3 then -1 else 1) * if i % 4 = 3 then -1 else 1) * ((flipSign l (i / 16) * if i / 4 % 4 = 3 then -1 else 1) * if i % 4 = 3 then -1 else 1) = 1
      split_ifs <;> linear_combination s
    have t : tilt l (flipped l (i / 16)) = tilt l (i / 16) := by simp only [tilt, metric, m0, m1, q.1]
    have f : flipped l (i / 16) < few ↔ i / 16 < few := by have := q.2; /-> this : min (few - flipped l (i / 16)) 1 = min (few - i / 16) 1 -/ omega
    simp only [if_true, s2, i3, t, f] at c ⊢
    --> c : (… - …) = 1 * (bareValue l i i - if i / 16 < few then 0 else tilt l (i / 16))
    --> ⊢ bareValue l (flipTwo l i) (flipTwo l i) - tilt l (i / 16) = 1 * (bareValue l i i - tilt l (i / 16))
    linear_combination c
  --> e : ¬i = j
  · have e' : flipTwo l i ≠ flipTwo l j := fun h => e (by rw [← i2, h, j2])
    simpa only [e, e', if_false] using c

lemma slack_flip {i j} (hi : i < 64 * dim l) (hj : j < 64 * dim l) :
    slackMat l (flipThree l i) (flipThree l j) = mirrorFactor l i j * slackMat l i j := by
  obtain ⟨M, K, -, G⟩ := F.2.2.2.2.2.2.2.2.2.2.2.2.1 l hl
  --> M : ∀ m < dim l, flipped l m < dim l ∧ flipped l (flipped l m) = m ∧ flipSign l m ^ 2 = 1 ∧ metricPart l 0 (flipped l m) = metricPart l 0 m ∧ metricPart l 1 (flipped l m) = metricPart l 1 m ∧ memoryCharge l (flipped l m) = memoryCharge l m ∧ min (few - flipped l m) 1 = min (few - m) 1
  --> K : ∀ e < emissions l, flippedEmission l e < emissions l ∧ flippedEmission l (flippedEmission l e) = e ∧ emissionSign l e ^ 2 = 1 ∧ ∀ a < dim (1 - l), ∀ i < 4 * dim l, ∀ p < 2, krausPart l p (flippedEmission l e) (flipped (1 - l) a) (flipOne l i) = emissionSign l e * flipSign (1 - l) a * signOne l i * krausPart l p e a i
  have M' := (F.2.2.2.2.2.2.2.2.2.2.2.2.1 (1 - l) (by omega)).1
  --> M' : ∀ m < dim (1 - l), flipped (1 - l) m < dim (1 - l) ∧ flipped (1 - l) (flipped (1 - l) m) = m ∧ flipSign (1 - l) m ^ 2 = 1 ∧ metricPart (1 - l) 0 (flipped (1 - l) m) = metricPart (1 - l) 0 m ∧ metricPart (1 - l) 1 (flipped (1 - l) m) = metricPart (1 - l) 1 m ∧ memoryCharge (1 - l) (flipped (1 - l) m) = memoryCharge (1 - l) m ∧ min (few - flipped (1 - l) m) 1 = min (few - m) 1
  obtain ⟨-, -, -, i64, i16, loc⟩ := G i hi
  --> i64 : flipThree l i / 64 = flipped l (i / 64);  i16 : flipThree l i / 16 = flipOne l (i / 16)
  --> loc : ∀ T < 64, ∀ k < 2, term l k (flipThree l i % 64) (flipThree l (64 * (i / 64) + T) % 64) = mirrorFactor l i (64 * (i / 64) + T) * term l k (i % 64) T ∧ jump 0 0 (flipThree l i % 64) (flipThree l (64 * (i / 64) + T) % 64) = mirrorFactor l i (64 * (i / 64) + T) * jump 0 0 (i % 64) T ∧ same (flipThree l i % 64) (flipThree l (64 * (i / 64) + T) % 64) = mirrorFactor l i (64 * (i / 64) + T) * same (i % 64) T
  obtain ⟨-, -, -, j64, j16, -⟩ := G j hj
  --> j64 : flipThree l j / 64 = flipped l (j / 64);  j16 : flipThree l j / 16 = flipOne l (j / 16)
  have lt s : flipSite s < 4 := by unfold flipSite; /-> ⊢ s % 2 * 2 + s % 4 / 2 < 4 -/ omega
  simp only [slackMat, Pi.add_apply, Pi.sub_apply, Finset.sum_apply]
  rw [mul_sub, mul_add]
  refine congrArg₂ _ (congrArg₂ _ ?_ ?_) ?_
  --> ⊢ onSites 64 (metric l) (fun x => window l) (flipThree l i) (flipThree l j) = mirrorFactor l i j * onSites 64 (metric l) (fun x => window l) i j
  · obtain ⟨-, inv, -, m0, m1, -⟩ := M (i / 64) (by omega)
    --> inv : flipped l (flipped l (i / 64)) = i / 64
    --> m0 : metricPart l 0 (flipped l (i / 64)) = metricPart l 0 (i / 64)
    --> m1 : metricPart l 1 (flipped l (i / 64)) = metricPart l 1 (i / 64)
    simp only [onSites, i64, j64]
    --> ⊢ (if flipped l (i / 64) = flipped l (j / 64) then metric l (flipped l (i / 64)) * window l (flipThree l i % 64) (flipThree l j % 64) else 0) = mirrorFactor l i j * if i / 64 = j / 64 then metric l (i / 64) * window l (i % 64) (j % 64) else 0
    by_cases e : i / 64 = j / 64
    --> e : i / 64 = j / 64
    · have h := loc (j % 64) (by omega)
      rw [e, Nat.div_add_mod] at h
      --> h : ∀ k < 2, term l k (flipThree l i % 64) (flipThree l j % 64) = mirrorFactor l i j * term l k (i % 64) (j % 64) ∧ jump 0 0 (flipThree l i % 64) (flipThree l j % 64) = mirrorFactor l i j * jump 0 0 (i % 64) (j % 64) ∧ same (flipThree l i % 64) (flipThree l j % 64) = mirrorFactor l i j * same (i % 64) (j % 64)
      simp only [← e, if_true, metric, m0, m1, window, energy, h 0 two_pos, h 1 one_lt_two]
      ring
    --> e : ¬i / 64 = j / 64
    · rw [if_neg e, if_neg fun h => e (by rw [← inv, h, (M (j / 64) (by omega)).2.1]), mul_zero]
  --> ⊢ pad 4 (fullValue l) (flipThree l i) (flipThree l j) = mirrorFactor l i j * pad 4 (fullValue l) i j
  · have : flipSite i = flipSite j ↔ i % 4 = j % 4 := by
      have e x : flipSite x = flipSite (x % 4) := by simp [flipSite]
      have k : ∀ x < 4, ∀ y < 4, (flipSite x = flipSite y ↔ x = y) := by unfold flipSite; /-> ⊢ ∀ x < 4, ∀ y < 4, x % 2 * 2 + x % 4 / 2 = y % 2 * 2 + y % 4 / 2 ↔ x = y -/ decide
      rw [e i, e j]
      --> ⊢ flipSite (i % 4) = flipSite (j % 4) ↔ i % 4 = j % 4
      exact k _ (i.mod_lt four_pos) _ (j.mod_lt four_pos)
    simp only [pad, flipThree, divk _ (lt _), modk _ (lt _), this, mul_ite, mul_zero]
    --> ⊢ (if i % 4 = j % 4 then fullValue l (flipTwo l (i / 4)) (flipTwo l (j / 4)) else 0) = if i % 4 = j % 4 then mirrorFactor l i j * fullValue l (i / 4) (j / 4) else 0
    rw [full_flip F hl (by omega) (by omega)]
    --> ⊢ (if i % 4 = j % 4 then signTwo l (i / 4) * signTwo l (j / 4) * fullValue l (i / 4) (j / 4) else 0) = …
    refine if_ctx_congr Iff.rfl (fun e => ?_) fun _ => rfl
    --> e : i % 4 = j % 4
    --> ⊢ signTwo l (i / 4) * signTwo l (j / 4) * fullValue l (i / 4) (j / 4) = mirrorFactor l i j * fullValue l (i / 4) (j / 4)
    simp only [mirrorFactor, signThree, signSite, e]; /-> ⊢ … = (signTwo l (i / 4) * if j % 4 = 3 then -1 else 1) * (signTwo l (j / 4) * if j % 4 = 3 then -1 else 1) * fullValue l (i / 4) (j / 4) -/ split_ifs <;> ring
  --> ⊢ ∑ c ∈ range (emissions l), conj (16 * dim (1 - l)) (pad 16 (krausEntry l c)) (fullValue (1 - l)) (flipThree l i) (flipThree l j) = mirrorFactor l i j * ∑ c ∈ range (emissions l), conj (16 * dim (1 - l)) (pad 16 (krausEntry l c)) (fullValue (1 - l)) i j
  have two a i : 16 * flipped (1 - l) a + flipThree l i % 16 = flipTwo (1 - l) (16 * a + i % 16) := by
    have e {x y} (h : x % 4 = y % 4) : flipSite x = flipSite y := by unfold flipSite; /-> ⊢ x % 2 * 2 + x % 4 / 2 = y % 2 * 2 + y % 4 / 2 -/ omega
    simp only [flipThree, flipTwo, flipOne, show (16 * a + i % 16) / 4 / 4 = a by omega,
      e (show (16 * a + i % 16) / 4 % 4 = i / 4 % 4 by omega), e (show (16 * a + i % 16) % 4 = i % 4 by omega)]
    --> ⊢ 16 * flipped (1 - l) a + (4 * (4 * (4 * flipped l (i / 4 / 4 / 4) + flipSite (i / 4 / 4)) + flipSite (i / 4)) + flipSite i) % 16 = 4 * (4 * flipped (1 - l) a + flipSite (i / 4)) + flipSite i
    have k (m z x y : ℕ) (hx : x < 4) (hy : y < 4) : 16 * m + (4 * (4 * z + x) + y) % 16 = 4 * (4 * m + x) + y := by
      clear * - hx hy; omega
    exact k _ _ _ _ (lt _) (lt _)
  have sg a i : signTwo (1 - l) (16 * a + i % 16) = flipSign (1 - l) a * signSite (i / 4) * signSite i := by
    simp only [signTwo, signOne, signSite, show (16 * a + i % 16) / 4 / 4 = a by omega,
      show (16 * a + i % 16) / 4 % 4 = i / 4 % 4 by omega, show (16 * a + i % 16) % 4 = i % 4 by omega]
  have fl := sum_flip fun m h => (M' m h).imp_right And.left
  --> fl : ∀ (g : ℕ → ℝ), ∑ i ∈ range (dim (1 - l)), g i = ∑ i ∈ range (dim (1 - l)), g (flipped (1 - l) i)
  rw [sum_flip fun e h => (K e h).imp_right And.left, mul_sum]
  --> ⊢ ∑ i_1 ∈ range (emissions l), conj (16 * dim (1 - l)) (pad 16 (krausEntry l (flippedEmission l i_1))) (fullValue (1 - l)) (flipThree l i) (flipThree l j) = ∑ i_1 ∈ range (emissions l), mirrorFactor l i j * conj (16 * dim (1 - l)) (pad 16 (krausEntry l i_1)) (fullValue (1 - l)) i j
  refine sum_congr rfl fun e he => ?_
  --> e : ℕ;  he : e ∈ range (emissions l)
  --> ⊢ conj (16 * dim (1 - l)) (pad 16 (krausEntry l (flippedEmission l e))) (fullValue (1 - l)) (flipThree l i) (flipThree l j) = mirrorFactor l i j * conj (16 * dim (1 - l)) (pad 16 (krausEntry l e)) (fullValue (1 - l)) i j
  obtain ⟨-, -, se, k⟩ := K e (mem_range.1 he)
  --> se : emissionSign l e ^ 2 = 1
  --> k : ∀ a < dim (1 - l), ∀ i < 4 * dim l, ∀ p < 2, krausPart l p (flippedEmission l e) (flipped (1 - l) a) (flipOne l i) = emissionSign l e * flipSign (1 - l) a * signOne l i * krausPart l p e a i
  have kk a (ha : a < dim (1 - l)) i (hi : i < 4 * dim l) : krausEntry l (flippedEmission l e) (flipped (1 - l) a) (flipOne l i) =
      emissionSign l e * flipSign (1 - l) a * signOne l i * krausEntry l e a i := by
    have x e a i : krausEntry l e a i = (krausPart l 0 e a i + root * krausPart l 1 e a i) / scale := by
      simp only [krausEntry, krausPart, kraus]; /-> ⊢ (if label (1 - l) 0 a = target l e 1 i then (krausParts l 0 e i (place (1 - l) 0 a) + root * krausParts l 1 e i (place (1 - l) 0 a)) / scale else 0) = ((if label (1 - l) 0 a = target l e 1 i then krausParts l 0 e i (place (1 - l) 0 a) else 0) + root * if label (1 - l) 0 a = target l e 1 i then krausParts l 1 e i (place (1 - l) 0 a) else 0) / scale -/ split_ifs <;> simp
    rw [x, x, k a ha i hi 0 two_pos, k a ha i hi 1 one_lt_two]; /-> ⊢ (… * krausPart l 0 e a i + root * (emissionSign l e * flipSign (1 - l) a * signOne l i * krausPart l 1 e a i)) / scale = emissionSign l e * flipSign (1 - l) a * signOne l i * ((krausPart l 0 e a i + root * krausPart l 1 e a i) / scale) -/ ring
  simp only [conj_pad, mul_sum]
  refine (fl _).trans (sum_congr rfl fun a ha => (fl _).trans (sum_congr rfl fun b hb => ?_))
  --> a : ℕ;  ha : a ∈ range (dim (1 - l));  b : ℕ;  hb : b ∈ range (dim (1 - l))
  --> ⊢ krausEntry l (flippedEmission l e) (flipped (1 - l) a) (flipThree l i / 16) * (krausEntry l (flippedEmission l e) (flipped (1 - l) b) (flipThree l j / 16) * fullValue (1 - l) (16 * flipped (1 - l) a + flipThree l i % 16) (16 * flipped (1 - l) b + flipThree l j % 16)) = mirrorFactor l i j * (krausEntry l e a (i / 16) * (krausEntry l e b (j / 16) * fullValue (1 - l) (16 * a + i % 16) (16 * b + j % 16)))
  rw [mem_range] at ha hb
  --> ha : a < dim (1 - l);  hb : b < dim (1 - l)
  rw [two, two, full_flip F (l := 1 - l) (by omega) (by omega) (by omega), sg, sg, i16, j16, kk a ha _ (by omega), kk b hb _ (by omega)]
  have one : emissionSign l e ^ 2 * flipSign (1 - l) a ^ 2 * flipSign (1 - l) b ^ 2 = 1 := by
    rw [se, (M' a ha).2.2.1, (M' b hb).2.2.1]; /-> ⊢ 1 * 1 * 1 = 1 -/ ring
  rw [← one_mul (mirrorFactor l i j), ← one]
  simp only [mirrorFactor, signThree, signTwo, Nat.div_div_eq_div_mul, Nat.reduceMul]
  ring

lemma dominated (Y) (sY : Symm (64 * dim l) Y) (kY : ∀ f < family, Kills (64 * dim l) Y (ferro l f)) :
    ∀ᶠ c in Filter.atTop, Dominated (64 * dim l) Y (slackMat l) c := by
  have B := labelled F
  --> B : Labelled
  have off S (hS : S < 64) T (hT : T < 64) (h : S ≠ T) : window l S T = energy lower l S T := by
    simp [window, (F.2.1 l hl 0 (by omega) S hS T hT).2.1, same, h]
  have s : Symm (64 * dim l) (slackMat l) := by
    refine ((Symm.onSites (fun _ S hS T hT => ?_) _).add (.pad (full_symm l))).sub
      (.sum fun _ => .conj fun _ _ _ _ => full_symm _ _ _)
    --> S : ℕ;  hS : S < 64;  T : ℕ;  hT : T < 64  ⊢ window l S T = window l T S
    by_cases h : S = T
    --> h : S = T
    · rw [h]
    --> h : ¬S = T
    rw [off S hS T hT h, off T hT S hS (Ne.symm h), energy, energy, term_symm F hl (by omega) S hS T hT,
      term_symm F hl (by omega) S hS T hT]
  refine (strict (F := ferro l) (γ := 0.000000000000000001) (by norm_num) (F.2.2.2.2.2.2.2.1 l hl 3 (by omega)) s
    (fun f => slack_kills F hl) ((B.b3 l).psd ?_ fun b => ?_)).2 Y sY kY
  --> ⊢ Graded (64 * dim l) (64 * dim l) (label l 3) (label l 3) 0 (slackMat l + diag fun i => if pivot l 3 i = 0 then -1e-18 else 1)
  · have k : Keeps (window l) := fun S hS T hT h =>
      (off S hS T hT fun e => h (by rw [e])).trans (keeps_energy F _ hl S hS T hT h)
    have p := (full_graded l (16 * dim l)).pad rfl (fun i _ => B.l3 l i) fun i _ => B.l3 l i
    --> p : Graded (4 * (16 * dim l)) (4 * (16 * dim l)) (label l 3) (label l 3) 0 (pad 4 (fullValue l))
    rw [← mul_assoc] at p
    --> p : Graded (4 * 16 * dim l) (4 * 16 * dim l) (label l 3) (label l 3) 0 (pad 4 (fullValue l))
    refine (((k.graded B l _).add p).sub (.sum fun e i hi j hj ne => ?_)).add (.diag _)
    --> e i : ℕ;  hi : i < 64 * dim l;  j : ℕ;  hj : j < 64 * dim l;  ne : label l 3 i ≠ label l 3 j + 0
    --> ⊢ conj (16 * dim (1 - l)) (pad 16 (krausEntry l e)) (fullValue (1 - l)) i j = 0
    simp only [conj_pad, mul_sum]
    --> ⊢ ∑ x ∈ range (dim (1 - l)), ∑ i_1 ∈ range (dim (1 - l)), krausEntry l e x (i / 16) * (krausEntry l e i_1 (j / 16) * fullValue (1 - l) (16 * x + i % 16) (16 * i_1 + j % 16)) = 0
    refine sum_eq_zero fun a ha => sum_eq_zero fun b hb => ?_
    --> a : ℕ;  ha : a ∈ range (dim (1 - l));  b : ℕ;  hb : b ∈ range (dim (1 - l))
    --> ⊢ krausEntry l e a (i / 16) * (krausEntry l e b (j / 16) * fullValue (1 - l) (16 * a + i % 16) (16 * b + j % 16)) = 0
    rw [mem_range] at ha hb
    --> ha : a < dim (1 - l);  hb : b < dim (1 - l)
    have := B.pos (1 - l) (by omega) a ha
    --> this : 0 < label (1 - l) 0 a
    have := B.pos (1 - l) (by omega) b hb
    --> this : 0 < label (1 - l) 0 b
    unfold krausEntry target; split_ifs <;> try simp only [zero_mul, mul_zero]
    --> h✝¹ : label (1 - l) 0 a = label l 1 (i / 16) + emitted l e - labels
    --> h✝ : label (1 - l) 0 b = label l 1 (j / 16) + emitted l e - labels
    --> ⊢ kraus l e (i / 16) (place (1 - l) 0 a) * (kraus l e (j / 16) (place (1 - l) 0 b) * …) = 0
    rw [full_graded (1 - l) (16 * dim (1 - l)) _ (by omega) _ (by omega), mul_zero, mul_zero]
    --> ⊢ label (1 - l) 2 (16 * a + i % 16) ≠ label (1 - l) 2 (16 * b + j % 16) + 0
    rw [B.l31 l i, B.l31 l j] at ne
    --> ne : label l 1 (i / 16) + (siteLabel (i / 4 % 4) + siteLabel (i % 4)) ≠ label l 1 (j / 16) + (siteLabel (j / 4 % 4) + siteLabel (j % 4)) + 0
    rw [B.l20 (1 - l) a i, B.l20 (1 - l) b j]; /-> ⊢ label (1 - l) 0 a + (siteLabel (i / 4 % 4) + siteLabel (i % 4)) ≠ label (1 - l) 0 b + (siteLabel (j / 4 % 4) + siteLabel (j % 4)) + 0 -/ omega
  --> b : ℕ
  --> ⊢ Psd (members l 3 b) fun p q => (slackMat l + diag fun i => if pivot l 3 i = 0 then -1e-18 else 1) (member l 3 b p) (member l 3 b q)
  have checked b (h : ¬b < flippedLabel b) :
      Psd (members l 3 b) fun p q => (slackMat l + margin l 3) (member l 3 b p) (member l 3 b q) := by
    refine psd_of_triangle (Z := fun p q => surplus l (member l 3 b p) (member l 3 b q))
      (fun p hp q hq => s.add (.diag _) _ ((B.b3 l).2 b p hp).1 _ ((B.b3 l).2 b q hq).1) (fun p hp q hq => ?_)
      (if c : b < labels then by
        --> c : b < labels
        --> ⊢ psd (members l 3 b) fun p q => if q ≤ p then (if q < p then 2 else 1) * surplus l (member l 3 b q) (member l 3 b p) else 0
        have := F.2.2.2.2.2.2.2.2.2.2.2.2.2.2.1 (labels * l + b) (by nlinarith only [c, hl])
        --> this : (labels * l + b) % labels < flippedLabel ((labels * l + b) % labels) ∨ psd (members ((labels * l + b) / labels) 3 ((labels * l + b) % labels)) fun p q => if q ≤ p then (if q < p then 2 else 1) * surplus ((labels * l + b) / labels) (member ((labels * l + b) / labels) 3 ((labels * l + b) % labels) q) (member ((labels * l + b) / labels) 3 ((labels * l + b) % labels) p) else 0
        rw [divk l c, modk l c] at this
        --> this : b < flippedLabel b ∨ psd (members l 3 b) fun p q => if q ≤ p then (if q < p then 2 else 1) * surplus l (member l 3 b q) (member l 3 b p) else 0
        exact this.resolve_left h
      else by simp [psd, members, c])
    --> p : ℕ;  hp : p < members l 3 b;  q : ℕ;  hq : q < members l 3 b
    --> ⊢ surplus l (member l 3 b p) (member l 3 b q) = (slackMat l + margin l 3) (member l 3 b p) (member l 3 b q)
    obtain ⟨p1, p2, -⟩ := (B.b3 l).2 b p hp
    --> p1 : member l 3 b p < 64 * dim l;  p2 : label l 3 (member l 3 b p) = b
    obtain ⟨q1, q2, -⟩ := (B.b3 l).2 b q hq
    --> q1 : member l 3 b q < 64 * dim l;  q2 : label l 3 (member l 3 b q) = b
    simp only [slackMat, surplus, Pi.add_apply, Pi.sub_apply, Finset.sum_apply]
    refine congrArg₂ _ (congrArg₂ _ rfl (sum_congr rfl fun e he => ?_)) rfl
    --> e : ℕ;  he : e ∈ range (emissions l)
    --> ⊢ pulled l e (member l 3 b p) (member l 3 b q) - leftOut l e (member l 3 b p) (member l 3 b q) = conj (16 * dim (1 - l)) (pad 16 (krausEntry l e)) (fullValue (1 - l)) (member l 3 b p) (member l 3 b q)
    rw [leftOut_eq F hl, pulled_eq F hl (mem_range.1 he) p1 q1 (p2.trans q2.symm)]
  by_cases h : b < flippedLabel b
  swap
  --> h : ¬b < flippedLabel b
  · exact checked b h
  --> h : b < flippedLabel b
  have G := (F.2.2.2.2.2.2.2.2.2.2.2.2.1 l hl).2.2.2
  rcases (members l 3 b).eq_zero_or_pos with z | z
  --> z : members l 3 b = 0
  · simp [Psd, bf, z]
  --> z : members l 3 b > 0
  have inv := (G _ ((B.b3 l).2 b 0 z).1).2.2.1
  --> inv : flippedLabel (flippedLabel (label l 3 (member l 3 b 0))) = label l 3 (member l 3 b 0)
  rw [((B.b3 l).2 b 0 z).2.1] at inv
  --> inv : flippedLabel (flippedLabel b) = b
  intro v
  --> v : ℕ → ℝ  ⊢ 0 ≤ bf (members l 3 b) (fun p q => …) v v
  refine (checked (flippedLabel b) (by omega) (app (members l 3 b)
    (fun r p => if r = place l 3 (flipThree l (member l 3 b p)) then signThree l (member l 3 b p) else 0) v)).trans_eq ?_
  --> ⊢ bf (members l 3 (flippedLabel b)) (fun p q => (slackMat l + margin l 3) (member l 3 (flippedLabel b) p) (member l 3 (flippedLabel b) q)) (app (members l 3 b) (fun r p => if r = place l 3 (flipThree l (member l 3 b p)) then signThree l (member l 3 b p) else 0) v) (app (members l 3 b) (fun r p => if r = place l 3 (flipThree l (member l 3 b p)) then signThree l (member l 3 b p) else 0) v) = …
  rw [bf_app]
  --> ⊢ bf (members l 3 b) (conj (members l 3 (flippedLabel b)) … fun p q => (slackMat l + margin l 3) (member l 3 (flippedLabel b) p) (member l 3 (flippedLabel b) q)) v v = …
  refine bf_congr fun p hp q hq => ?_
  --> p : ℕ;  hp : p < members l 3 b;  q : ℕ;  hq : q < members l 3 b
  --> ⊢ conj (members l 3 (flippedLabel b)) … (fun p q => …) p q = …
  obtain ⟨p1, p2, -⟩ := (B.b3 l).2 b p hp
  --> p1 : member l 3 b p < 64 * dim l;  p2 : label l 3 (member l 3 b p) = b
  obtain ⟨q1, q2, -⟩ := (B.b3 l).2 b q hq
  --> q1 : member l 3 b q < 64 * dim l;  q2 : label l 3 (member l 3 b q) = b
  have a := (B.b3 l).1 _ (G _ p1).1
  --> a : place l 3 (flipThree l (member l 3 b p)) < members l 3 (label l 3 (flipThree l (member l 3 b p))) ∧ member l 3 (label l 3 (flipThree l (member l 3 b p))) (place l 3 (flipThree l (member l 3 b p))) = flipThree l (member l 3 b p)
  have c := (B.b3 l).1 _ (G _ q1).1
  --> c : place l 3 (flipThree l (member l 3 b q)) < members l 3 (label l 3 (flipThree l (member l 3 b q))) ∧ member l 3 (label l 3 (flipThree l (member l 3 b q))) (place l 3 (flipThree l (member l 3 b q))) = flipThree l (member l 3 b q)
  rw [(G _ p1).2.1, p2] at a
  --> a : … < members l 3 (flippedLabel b) ∧ member l 3 (flippedLabel b) … = flipThree l (member l 3 b p)
  rw [(G _ q1).2.1, q2] at c
  --> c : … < members l 3 (flippedLabel b) ∧ member l 3 (flippedLabel b) … = flipThree l (member l 3 b q)
  simp only [conj, ite_mul, zero_mul, sum_ite_eq', mem_range, a, c, if_true, Pi.add_apply, slack_flip F hl p1 q1]
  --> ⊢ signThree l (member l 3 b p) * (signThree l (member l 3 b q) * (mirrorFactor l (member l 3 b p) (member l 3 b q) * slackMat l (member l 3 b p) (member l 3 b q) + margin l 3 (flipThree l (member l 3 b p)) (flipThree l (member l 3 b q)))) = slackMat l (member l 3 b p) (member l 3 b q) + diag (fun i => …) (member l 3 b p) (member l 3 b q)
  obtain ⟨i1, i2, i3⟩ := F.2.2.2.2.2.2.2.2.2.2.2.2.2.1 l hl _ p1
  --> i1 : flipThree l (flipThree l (member l 3 b p)) = member l 3 b p
  --> i2 : signThree l (member l 3 b p) * signThree l (member l 3 b p) = 1
  --> i3 : flippedLabel (label l 3 (member l 3 b p)) = label l 3 (member l 3 b p) ∨ min (pivot l 3 (flipThree l (member l 3 b p))) 1 = min (pivot l 3 (member l 3 b p)) 1
  obtain ⟨j1, j2, -⟩ := F.2.2.2.2.2.2.2.2.2.2.2.2.2.1 l hl _ q1
  --> j1 : flipThree l (flipThree l (member l 3 b q)) = member l 3 b q
  --> j2 : signThree l (member l 3 b q) * signThree l (member l 3 b q) = 1
  rw [p2] at i3
  --> i3 : flippedLabel b = b ∨ min (pivot l 3 (flipThree l (member l 3 b p))) 1 = min (pivot l 3 (member l 3 b p)) 1
  generalize member l 3 b p = i, member l 3 b q = j at i1 i2 i3 j1 j2 ⊢
  --> i j : ℕ;  i1 : flipThree l (flipThree l i) = i;  i2 : signThree l i * signThree l i = 1
  --> i3 : flippedLabel b = b ∨ min (pivot l 3 (flipThree l i)) 1 = min (pivot l 3 i) 1
  --> j1 : flipThree l (flipThree l j) = j;  j2 : signThree l j * signThree l j = 1
  --> ⊢ signThree l i * (signThree l j * (mirrorFactor l i j * slackMat l i j + margin l 3 (flipThree l i) (flipThree l j))) = slackMat l i j + diag … i j
  by_cases e : i = j
  --> e : i = j
  · subst e
    --> j1 : flipThree l (flipThree l i) = i;  j2 : signThree l i * signThree l i = 1
    --> ⊢ signThree l i * (signThree l i * (mirrorFactor l i i * slackMat l i i + margin l 3 (flipThree l i) (flipThree l i))) = slackMat l i i + diag … i i
    have : pivot l 3 (flipThree l i) = 0 ↔ pivot l 3 i = 0 := by omega
    simp only [margin, diag, if_true, this, mirrorFactor, ← mul_assoc, i2, one_mul]
  --> e : ¬i = j
  · have e' : flipThree l i ≠ flipThree l j := fun h => e (by rw [← i1, h, j1])
    simp only [margin, diag, e, e', if_false, mirrorFactor]
    --> ⊢ signThree l i * (signThree l j * (signThree l i * signThree l j * slackMat l i j + 0)) = slackMat l i j + 0
    linear_combination slackMat l i j * (signThree l j ^ 2 * i2 + j2)
end

theorem certificate (F : Facts) : Nonempty (Certificate mixing dispersion (1 / lower)) := by
  obtain ⟨-, sh, ch, -⟩ := F.2.2.2.2.1
  --> sh : share 0 + share 1 = 1;  ch : ∀ m < dim 0, memoryCharge 0 m = ↑(chargeCount m) - 100
  let d l : Mat := fun S T => term l 2 S T / bottom ^ 2 + 1 / 2 * term l 1 S T
  let q m : ℤ := chargeCount m - 100
  let z m : Mat := fun S T => q m * delta S T + (jump 0 0 S T + -mixing * jump 1 0 S T)
  let Z m : Mat := fun S T => ∑ W ∈ range 64, z m W S * z m W T
  have hq m (h : m < dim 0) : (q m : ℝ) = memoryCharge 0 m := by simp [q, ch m h]
  have hd l (hl : l < 2) := dominated F hl (onSites 64 (metric l) fun _ => d l)
    (.onSites (fun _ S hS T hT => by simp only [d, term_symm F hl (k := 2) (by omega) S hS T hT,
      term_symm F hl (k := 1) (by omega) S hS T hT]) _) fun f hf i hi => by
      --> l : ℕ;  hl : l < 2;  f : ℕ;  hf : f < family;  i : ℕ;  hi : i < 64 * dim l
      --> ⊢ app (64 * dim l) (onSites 64 (metric l) fun x => d l) (ferro l f) i = 0
      rw [app_onSites hi]
      --> ⊢ metric l (i / 64) * ∑ T ∈ range 64, d l (i % 64) T * ferro l f (64 * (i / 64) + T) = 0
      simp only [d, div_eq_inv_mul, add_mul, mul_assoc, sum_add_distrib, ← mul_sum]
      --> ⊢ metric l (i / 64) * ((bottom ^ 2)⁻¹ * ∑ i_1 ∈ range 64, term l 2 (i % 64) i_1 * ferro l f (64 * (i / 64) + i_1) + 2⁻¹ * (1 * ∑ i_1 ∈ range 64, term l 1 (i % 64) i_1 * ferro l f (64 * (i / 64) + i_1))) = 0
      simp [term_ferro F hl hf _ (show i % 64 < 64 by omega)]
  --> hd : ∀ l < 2, ∀ᶠ (c : ℝ) in Filter.atTop, Dominated (64 * dim l) (onSites 64 (metric l) fun x => d l) (slackMat l) c
  have hZ := dominated F two_pos (onSites 64 (metric 0) Z) (.onSites (fun _ S _ T _ => by simp only [Z, mul_comm]) _)
    fun f hf i hi => by
      --> f : ℕ;  hf : f < family;  i : ℕ;  hi : i < 64 * dim 0
      --> ⊢ app (64 * dim 0) (onSites 64 (metric 0) Z) (ferro 0 f) i = 0
      rw [app_onSites hi]
      --> ⊢ metric 0 (i / 64) * ∑ T ∈ range 64, Z (i / 64) (i % 64) T * ferro 0 f (64 * (i / 64) + T) = 0
      refine mul_eq_zero_of_right _ ?_
      --> ⊢ ∑ T ∈ range 64, Z (i / 64) (i % 64) T * ferro 0 f (64 * (i / 64) + T) = 0
      by_cases h : i / 64 < few
      swap
      --> h : ¬i / 64 < few
      · exact sum_eq_zero fun T _ => by rw [ferro_zero (by omega), mul_zero]
      --> h : i / 64 < few
      refine (mul_eq_zero.1 (Eq.trans ?_ ((F.2.2.2.2.2.1 0 two_pos f hf).2.1 _ h (i % 64) (by omega)))).resolve_left
        (pow_ne_zero 2 bottom_ne)
      --> ⊢ bottom ^ 2 * … = ∑ T ∈ range 64, imbalance (i / 64) (i % 64) T * ferro 0 f (64 * (i / 64) + T)
      simp only [Z, z, imbalance, balance, hq (i / 64) (by omega), sum_mul, mul_sum, top_eq, same_eq]
      exact sum_congr rfl fun T _ => sum_congr rfl fun W _ => by ring
  --> hZ : ∀ᶠ (c : ℝ) in Filter.atTop, Dominated (64 * dim 0) (onSites 64 (metric 0) Z) (slackMat 0) c
  have hX := dominated F two_pos _ (.pad (bare_symm 0)) fun f => bare_kills F two_pos
  --> hX : ∀ᶠ (c : ℝ) in Filter.atTop, Dominated (64 * dim 0) (pad 4 (bareValue 0)) (slackMat 0) c
  obtain ⟨c, c0, d0, d1, cZ, cX⟩ :=
    ((Filter.eventually_gt_atTop 0).and ((hd 0 two_pos).and ((hd 1 one_lt_two).and (hZ.and hX)))).exists
  --> c : ℝ;  c0 : 0 < c;  d0 : Dominated (64 * dim 0) (onSites 64 (metric 0) fun x => d 0) (slackMat 0) c
  --> d1 : Dominated (64 * dim 1) (onSites 64 (metric 1) fun x => d 1) (slackMat 1) c
  --> cZ : Dominated (64 * dim 0) (onSites 64 (metric 0) Z) (slackMat 0) c
  --> cX : Dominated (64 * dim 0) (pad 4 (bareValue 0)) (slackMat 0) c
  refine ⟨{
    D := dim, Γ := metric, h := window, X := fullValue, G := slackMat, d, Z, μ := mu, t := offset, c, fill := share, q, c0
    D0 := (basics F two_pos).1, Γ0 := (basics F two_pos).2.2.1, filling := sh, Z_le := cZ
    step := fun l hl =>
      have b := basics F (l := 1 - l) (by omega)
      (exists_step _ _ _ _ b.1 (b.2.2.1 0 b.1) (psd_of b.2.2.2) (loss_psd F hl)).some
    h_rep := fun l _ _ _ _ _ _ _ _ _ hC hx =>
      (loc_ham hC hx _ _).sub (((loc_jump hC hx 0 0 (by omega) (by omega)).sub (Loc.one.smul _)).smul _)
    d_rep := fun l hl _ _ _ _ _ _ _ _ hC hx => (loc_defect hC hx hl).add (loc_dbl hC hx l)
    d_le := fun l hl => by interval_cases l; /-> l : ℕ;  hl : 0 < 2  ⊢ Dominated (64 * dim 0) (onSites 64 (metric 0) fun x => d 0) (slackMat 0) c -/ exacts [d0, d1]
    Z_rep := fun m _ _ _ _ _ _ x C hC hx => ?_
    X_le := fun v => le_trans (le_of_eq (congrArg _ (bf_congr fun i hi j _ => ?_))) (cX v) }⟩
  --> m : ℕ;  x✝⁵ : Type;  x✝⁴ : Ring x✝⁵;  x✝³ : StarRing x✝⁵;  x✝² : Algebra ℝ x✝⁵
  --> x✝¹ : StarModule ℝ x✝⁵;  x✝ x : ℕ;  C : ℕ → Fin 2 → x✝⁵;  hC : CAR x✝ C;  hx : x + 3 ≤ x✝
  --> ⊢ Loc C x ((fun {A} [Ring A] [StarRing A] [Algebra ℝ A] C x => star (↑(q m) • 1 + standIn C mixing x) * (↑(q m) • 1 + standIn C mixing x)) C x) (Z m)
  · have : Loc C x ((q m : ℝ) • 1 + standIn C mixing x) (z m) := by
      rw [show standIn C mixing x = hop (C x) (C x) + (-mixing) • hop (C (x + 1)) (C x) by
        normal_order [standIn, Pi.add_apply, Pi.smul_apply, star_add, star_smul, star_trivial]]
      --> ⊢ Loc C x (↑(q m) • 1 + (hop (C x) (C x) + -mixing • hop (C (x + 1)) (C x))) (z m)
      exact (Loc.one.smul _).add ((loc_jump hC hx 0 0 (by omega) (by omega)).add
        ((loc_jump hC hx 1 0 (by omega) (by omega)).smul _))
    exact this.star.mul this
  --> v : ℕ → ℝ;  i : ℕ;  hi : i < 64 * dim 0;  j : ℕ;  x✝ : j < 64 * dim 0
  --> ⊢ (pad 4 (fullValue 0) + onSites 64 (metric 0) fun m S T => (mu * ↑(q m) + offset) * delta S T) i j = pad 4 (bareValue 0) i j
  · simp only [pad_full, Pi.add_apply, Pi.sub_apply, onSites, diag, delta, tilt, hq (i / 64) (by omega)]
    --> ⊢ ((pad 4 (bareValue 0) i j - if i = j then metric 0 (i / 64) * (mu * memoryCharge 0 (i / 64) + offset) else 0) + if i / 64 = j / 64 then metric 0 (i / 64) * ((mu * memoryCharge 0 (i / 64) + offset) * if i % 64 = j % 64 then 1 else 0) else 0) = pad 4 (bareValue 0) i j
    split_ifs <;> first | omega | ring

theorem bounds (F : Facts) : Claim lower ∧ ¬Claim upper :=
  ⟨claim_of_certificate (by norm_num [lower]) (certificate F).some, not_claim_of_trial (by norm_num [upper]) (trial F).some⟩

end Tasaki
end

theorem main : Facts → Claim (0.70027799) ∧ ¬Claim (0.70039830) :=
  Tasaki.bounds
```
